# A quantum Hall droplet of six electrons: bounds proved in Lean

## Problem

I want a rigorous lower bound on the ground-state energy of six spin-polarised electrons in a parabolic quantum dot, in a magnetic field so strong that they stay in the lowest Landau level. With each position written as a complex number z, in magnetic lengths l, a state is an antisymmetric polynomial times exp(-∑|z|²/4). Its energy, in units of e²/(εl), is the mean of the Coulomb repulsion 1/|z - z'| of each pair plus the confinement 0.03 |z|²/2 of each electron. The constant kinetic energy is left out. As the confinement weakens, the ground state's angular momentum jumps through a series of magic values. Here it is 45, as in Laughlin's state at a filling of one third, but the bound must hold at every angular momentum. The known value, from my own exact diagonalisation, is 4.390151277.

## Result

The exact value is 4.390151277127955077496380383837579771039802977072332763515399581877966042844518… The proved lower and upper bounds agree to 999899 decimal places. The bounds differ by 2.3e-999901 of the upper one. The known value quoted above is only approximate.

## The claim in Lean 4

```lean
import Mathlib

open MeasureTheory

/-- The number of electrons. -/
abbrev electrons : ℕ := 6

/-- The spring constant of the dot. -/
noncomputable def confinement : ℝ := 0.03

/-- The probability density, not normalised, of the wavefunction `p(z) exp(-∑ |z|² / 4)`. -/
noncomputable def density {N : ℕ} (p : MvPolynomial (Fin N) ℂ) (z : Fin N → ℂ) : ℝ :=
  ‖MvPolynomial.eval z p‖ ^ 2 * Real.exp (-(∑ i, ‖z i‖ ^ 2) / 2)

/-- The potential energy of electrons at `z`. -/
noncomputable def potential {N : ℕ} (z : Fin N → ℂ) : ℝ :=
  ∑ i, ((∑ j ∈ Finset.Iio i, 1 / ‖z i - z j‖) + confinement * ‖z i‖ ^ 2 / 2)

/-- Every antisymmetric state in the lowest Landau level has energy at least `bound`. -/
def Claim (bound : ℝ) : Prop :=
  ∀ p : MvPolynomial (Fin electrons) ℂ,
    (∀ i j, i ≠ j → MvPolynomial.rename (Equiv.swap i j) p = -p) →
    bound * ∫ z, density p z ≤ ∫ z, potential z * density p z
```

## Numerical facts

These assertions were checked in ball arithmetic. The proof assumes them, as the proposition `Facts` about exact real numbers, with their definitions in the namespace `Numerics`. A body of `...` stands for an array in the certificate.

```python
# Written by solver/run.sh. solver/README.md gives the argument.
bits = 128
N = 6
spring = real(0.03)
top = 81  # Every pair of electrons that is tabulated has angular momentum below this.

@table(top, top)
def binom(n: Nat, k: Nat) -> Real:
    return choose(n, k)

@table(top, top)
def signed(n: Nat, k: Nat) -> Real:
    return (-1) ** k * choose(n, k)

@table(top)
def root(a: Nat) -> Real:
    return sqrt(factorial(a))

# The Coulomb energy of a pair with relative angular momentum m.
@table(top)
def haldane(m: Nat) -> Real:
    return sqrt(pi) / 2 * choose(2 * m, m) / real(4) ** m

# The amplitude of relative angular momentum m in the orbitals a and K - a.
def bracket(K: Nat, a: Nat, m: Nat) -> Real:
    return sum(signed(K - a, k) * binom(a, m - k) for k in range(m + 1)) * (root(m) * root(K - m)) / (root(a) * root(K - a) * sqrt(2) ** K)

# ---- A sum of squares: the Coulomb energy is at least N * offset - slope * L, for every L.
orbitals = 35
reach = 11
rank = 25
pairs = 81
slope = 0.02462545871629
offset = 0.6529350023267
def amplitude(q: Nat, r: Nat, a: Nat) -> Real: ...

# One-body operator (q, r) takes orbital a to a + q - reach, with this amplitude.
def amp(q: Nat, r: Nat, a: Nat) -> Real:
    return 0 if a + q < reach or (orbitals <= a and q != reach) else amplitude(q, r, min(a, orbitals))

@table(2 * reach + 1, orbitals + 1, orbitals + 1)
def gram(q: Nat, a: Nat, b: Nat) -> Real:
    return sum(amp(q, r, a) * amp(q, r, b) for r in range(rank))

@table(pairs + 1)
def field(a: Nat) -> Real:
    return (slope * min(a, pairs) - offset - sum(gram(q, min(a, orbitals), min(a, orbitals)) for q in range(2 * reach + 1))) / (real(N) - 1)

# With the Coulomb repulsion, this is the two-body operator that is left after the squares are subtracted.
def rest(K: Nat, a: Nat, c: Nat) -> Real:
    return 2 * ((field(a) if a == c else 0) - (gram(c + reach - a, min(a, orbitals), min(K - c, orbitals)) if a <= c + reach and c <= a + reach else 0))

@table(pairs, pairs // 2, pairs // 2)
def odd(K: Nat, a: Nat, m: Nat) -> Real:
    return (bracket(K, a, 2 * m + 1) - bracket(K, K - a, 2 * m + 1)) * sqrt(haldane(2 * m + 1)) if 2 * a < K and 2 * m < K else 0

assert (0 <= slope and reach <= orbitals and 2 * orbitals + reach <= pairs
    and all(a + b < pairs or 2 * gram(reach, min(a, orbitals), min(b, orbitals)) <= field(a) + field(b) for a in range(pairs + 1) for b in range(pairs + 1))
    and all(psd((K + 1) // 2, lambda a, c: sum(odd(K, a, m) * odd(K, c, m) for m in range((K + 1) // 2))
        + (rest(K, a, c) - rest(K, a, K - c) - (rest(K, K - a, c) - rest(K, K - a, K - c)))) for K in range(pairs)))

# ---- Each angular momentum below `cut`, in full. The energy is at least `lower` at L = best, and `upper` elsewhere.
cut = 55
best = 45
span = 49
lower = 4.390151277127955077496379
upper = 4.390151277127955077496382
def start(L: Nat) -> Nat: ...  # The Slater determinants of angular momentum L are numbered from here,
def dim(L: Nat) -> Nat: ...  # and there are this many.
def occ(s: Nat, i: Nat) -> Nat: ...  # Their orbitals, in increasing order.
def raised(s: Nat, i: Nat) -> Nat: ...  # The result of raising one electron, which shows that the list is complete.
def tag(a: Nat) -> Nat: ...  # A hash.
least = sum(i for i in range(N))

@table(start(cut))
def key(s: Nat) -> Nat:
    return sum(tag(occ(s, k)) for k in range(N))

@table(start(cut), span)
def absent(t: Nat, a: Nat) -> Nat:
    return prod(0 if occ(t, k) == a else 1 for k in range(N))

def apart(s: Nat, t: Nat) -> Nat:
    return sum(absent(t, occ(s, k)) for k in range(N))

@table(span, span, span)
def brackets(K: Nat, a: Nat, m: Nat) -> Real:
    return bracket(K, a, m)

@table(span, span, span)
def coulomb(K: Nat, a: Nat, c: Nat) -> Real:
    return sum(brackets(K, a, m) * brackets(K, c, m) * haldane(m) for m in range(K + 1))

# Scatter electron i of determinant s into orbital c, with electron j taking up the difference.
def moved(s: Nat, i: Nat, j: Nat, c: Nat, k: Nat) -> Nat:
    return c if k == i else occ(s, i) + occ(s, j) - c if k == j else occ(s, k)

def distinct(s: Nat, i: Nat, j: Nat, c: Nat) -> Nat:
    return prod(0 if p < q and moved(s, i, j, c, p) == moved(s, i, j, c, q) else 1 for p in range(N) for q in range(N))

def crossings(s: Nat, i: Nat, j: Nat, c: Nat) -> Nat:
    return sum(1 if p < q and moved(s, i, j, c, q) < moved(s, i, j, c, p) else 0 for p in range(N) for q in range(N))

# The Coulomb matrix.
def entry(s: Nat, t: Nat) -> Real:
    far = apart(s, t)
    return (0 if 2 < far else sum(0 if i == j or absent(t, occ(s, i)) + absent(t, occ(s, j)) < far else sum(
        coulomb(occ(s, i) + occ(s, j), occ(s, i), c) * (distinct(s, i, j, c) * (-1) ** crossings(s, i, j, c))
        if key(s) + tag(c) + tag(occ(s, i) + occ(s, j) - c) == key(t) + tag(occ(s, i)) + tag(occ(s, j)) else 0
        for c in range(occ(s, i) + occ(s, j) + 1)) for i in range(N) for j in range(N))) / 2

def goal(L: Nat) -> Real:
    return (lower if L == best else upper) - spring * (real(L) + N)

assert (slope <= spring and best < cut and upper <= N * offset + (spring - slope) * cut + spring * N
    and 0 < dim(least) and all(occ(start(least), i) == i for i in range(N))
    and all(sum(occ(start(L) + s, i) for i in range(N)) == L and all(occ(start(L) + s, j) < occ(start(L) + s, i) for i in range(N) for j in range(i))
        and all(key(start(L) + s) != key(start(L) + t) for t in range(s)) for L in range(cut) for s in range(dim(L)))
    and all((i + 1 < N and occ(start(L) + s, i) + 1 == occ(start(L) + s, i + 1)) or (raised(start(L) + s, i) < dim(L + 1)
        and all(occ(start(L + 1) + raised(start(L) + s, i), k) == occ(start(L) + s, k) + (1 if k == i else 0) for k in range(N)))
        for L in range(cut - 1) for s in range(dim(L)) for i in range(N))
    and all(psd(dim(L), lambda s, t: entry(start(L) + s, start(L) + t) - (goal(L) if s == t else 0)) for L in range(cut)))

# ---- A trial state at L = best has energy below `upper`.
def trial(s: Nat) -> Real: ...

assert sum(trial(s) * sum(entry(start(best) + s, start(best) + t) * trial(t) for t in range(dim(best))) for s in range(dim(best))
    ) < (upper - spring * (real(best) + N)) * sum(trial(s) * trial(s) for s in range(dim(best)))

# ---- The ground state's Coulomb energy is unit * (origin + y), where y is a root of an explicit integer polynomial P.
# Between monomials, the Coulomb matrix is `unit` times a matrix A of integers. The integer vector `seed` overlaps the
# ground state, and P(A - origin) seed = 0, because it vanishes modulo primes whose product exceeds its size.
degree = 149
limbs = 272
scale = 117
width = 74
primes = 630
seed_limbs = 2
most_links = 76
def prime(r: Nat) -> Nat: ...
def links(s: Nat) -> Nat: ...  # Row s of A has this many entries,
def link(s: Nat, e: Nat) -> Nat: ...  # in these columns.
def seed_sign(s: Nat) -> Nat: ...
def seed_limb(s: Nat, l: Nat) -> Nat: ...
unit = sqrt(pi) / real(2) ** (scale + 2)

# limb(k, l) is digit l, in base 2^64, of P's coefficient k, counted from the leading one. After them comes the origin.
def limb_0_0(l: Nat) -> Nat:
    return (1 if l < 1 else 0)
def limb_0(l: Nat) -> Nat:
    return (limb_0_0(l) if l // 32 < 1 else 0)
def limb_1_0(l: Nat) -> Nat:
    return (10580209006077624320 if l < 1 else (1446036171586532355 if l < 2 else 0))
def limb_1(l: Nat) -> Nat:
    return (limb_1_0(l) if l // 32 < 1 else 0)
def limb_2_0(l: Nat) -> Nat:
    return ((5338915675628896256 if l < 1 else 16983178054481739037) if l < 2 else (12287240921383770630 if l < 3 else (56220981174306274 if l < 4 else 0)))
def limb_2(l: Nat) -> Nat:
    return (limb_2_0(l) if l // 32 < 1 else 0)
def limb_3_0(l: Nat) -> Nat:
    return ((6858297926083411968 if l < 1 else (15010871511250733300 if l < 2 else 11022225958008526800)) if l < 3 else ((2504600463852829781 if l < 4 else 18104774666516953539) if l < 5 else (1445425664366717 if l < 6 else 0)))
def limb_3(l: Nat) -> Nat:
    return (limb_3_0(l) if l // 32 < 1 else 0)
def limb_4_0(l: Nat) -> Nat:
    return (((4791830003522207744 if l < 1 else 1473178528936555361) if l < 2 else (5439253171610443401 if l < 3 else 8193255003560719935)) if l < 4 else ((4143902050854275398 if l < 5 else 8164469341276325093) if l < 6 else (2798506605124922972 if l < 7 else (27644129022638 if l < 8 else 0))))
def limb_4(l: Nat) -> Nat:
    return (limb_4_0(l) if l // 32 < 1 else 0)
def limb_5_0(l: Nat) -> Nat:
    return (((0 if l < 1 else 5779879676315446528) if l < 2 else (5937382922083930928 if l < 3 else (10882254084690930301 if l < 4 else 5437573403343017130))) if l < 5 else ((15041284785647709313 if l < 6 else (8512242906507890185 if l < 7 else 1089531572862538297)) if l < 8 else (10046970428058554604 if l < 9 else (419495683150 if l < 10 else 0))))
# Left out here: 26 repetitive lines, which define limb_5, limb_6_0, limb_6, limb_7_0, limb_7, limb_8_0, limb_8, limb_9_0, limb_9, limb_10_0, limb_10, limb_11_0 and more.

def limb_12_0(l: Nat) -> Nat:
    return (((0 if l < 3 else (10202774792528986112 if l < 4 else (8668572567311055530 if l < 5 else 14392684629606303680))) if l < 6 else ((3504309790903183409 if l < 7 else (18369023142060545464 if l < 8 else 3805900072038353752)) if l < 9 else (10667776081606428419 if l < 10 else (10712381584622102161 if l < 11 else 8731888625682576884)))) if l < 12 else (((16251704702800290565 if l < 13 else (11774853129249738555 if l < 14 else 2969882725431073105)) if l < 15 else (9682720681335461833 if l < 16 else (15014474331752433228 if l < 17 else 814541421410220652))) if l < 18 else ((11702634850825760691 if l < 19 else (13657170654581324266 if l < 20 else 14031414478108197909)) if l < 21 else (9206721704369955500 if l < 22 else (22196413894094521 if l < 23 else 0)))))
# Left out here: 10 repetitive lines, which define limb_12, limb_13_0, limb_13, limb_14_0, limb_14.

def limb_15_0(l: Nat) -> Nat:
    return (((0 if l < 3 else ((0 if l < 4 else 4012418096429006848) if l < 5 else (8398707406994542428 if l < 6 else 18395287012056298961))) if l < 7 else (((2546464398443457280 if l < 8 else 8941494521523962817) if l < 9 else (10776106158158127448 if l < 10 else 12300850030503237669)) if l < 11 else ((15703774935715928846 if l < 12 else 15595055360401092708) if l < 13 else (2199116301173177149 if l < 14 else 15142863695007264679)))) if l < 15 else (((6376054293712471019 if l < 16 else (5812406796604787202 if l < 17 else 3232602631366372934)) if l < 18 else ((2997739019525853340 if l < 19 else 3202176194965876434) if l < 20 else (12268736760293584974 if l < 21 else 4632723831841256973))) if l < 22 else (((14443664246621264593 if l < 23 else 1436218556601210304) if l < 24 else (17573385849117617953 if l < 25 else 13390443281626630362)) if l < 26 else ((6524644846457115324 if l < 27 else 3748934557019189347) if l < 28 else (2824304130 if l < 29 else 0)))))
# Left out here: 10 repetitive lines, which define limb_15, limb_16_0, limb_16, limb_17_0, limb_17_32.

def limb_17(l: Nat) -> Nat:
    return (limb_17_0(l) if l // 32 < 1 else (limb_17_32(l) if l // 32 < 2 else 0))
def limb_18_0(l: Nat) -> Nat:
    return (((0 if l < 4 else (0 if l < 6 else (6209174107754646178 if l < 7 else 9703127320856004153))) if l < 8 else (((1231705252907558151 if l < 9 else 9933907876715062739) if l < 10 else (3303186181788262098 if l < 11 else 6557686015220460043)) if l < 12 else ((5570199065769910302 if l < 13 else 3401461480389686025) if l < 14 else (12317551160519233672 if l < 15 else 16850901889019517443)))) if l < 16 else ((((3110015307699949715 if l < 17 else 511557694400610426) if l < 18 else (11505459383075245469 if l < 19 else 3437108481021930781)) if l < 20 else ((2614255907635825530 if l < 21 else 11695734184771171207) if l < 22 else (17142519595443152734 if l < 23 else 6086163379342423435))) if l < 24 else (((879722145426002119 if l < 25 else 11963110699436366858) if l < 26 else (17045563723265422932 if l < 27 else 14204495734015449952)) if l < 28 else ((16776873070157416246 if l < 29 else 6541450455589272960) if l < 30 else (17963113115748649896 if l < 31 else 2738764527611908729)))))
def limb_18_32(l: Nat) -> Nat:
    return ((3072967068133869176 if l < 33 else 1943445498560611054) if l < 34 else (185 if l < 35 else 0))
def limb_18(l: Nat) -> Nat:
    return (limb_18_0(l) if l // 32 < 1 else (limb_18_32(l) if l // 32 < 2 else 0))
def limb_19_0(l: Nat) -> Nat:
    return (((0 if l < 4 else (0 if l < 6 else (14306935726862761984 if l < 7 else 16985704704827943012))) if l < 8 else (((2217221709534137239 if l < 9 else 8968441213373491981) if l < 10 else (3949623109403705222 if l < 11 else 4161156197322727411)) if l < 12 else ((9928425431060075354 if l < 13 else 8791947065396564699) if l < 14 else (664052681387415671 if l < 15 else 17618677551300343121)))) if l < 16 else ((((8607987034934693083 if l < 17 else 12033205767832586360) if l < 18 else (8879087185330868981 if l < 19 else 13858853439219640235)) if l < 20 else ((1147591161741385507 if l < 21 else 9808274639563623985) if l < 22 else (14341218577209830266 if l < 23 else 5767802689659293976))) if l < 24 else (((15834753539581887523 if l < 25 else 13795517490947744799) if l < 26 else (2053333634879633471 if l < 27 else 5747827066449201705)) if l < 28 else ((14010096796024619276 if l < 29 else 3752900386077537230) if l < 30 else (4517493069267580437 if l < 31 else 11786317979178730475)))))
def limb_19_32(l: Nat) -> Nat:
    return ((5225122031002722822 if l < 33 else (9610047724256870872 if l < 34 else 2441124662611777273)) if l < 35 else (12085424906596738934 if l < 36 else 0))
# Left out here: 14 repetitive lines, which define limb_19, limb_20_0, limb_20_32, limb_20, limb_21_0, limb_21_32, limb_21.

def limb_22_0(l: Nat) -> Nat:
    return ((0 if l < 8 else (((1488407036250590792 if l < 9 else 10997462151267313286) if l < 10 else (7229111481444357670 if l < 11 else 13098049698269640504)) if l < 12 else ((2757582021365853256 if l < 13 else 9813354909966264075) if l < 14 else (15031495879897001183 if l < 15 else 11132584765816186990)))) if l < 16 else ((((3089980437592605825 if l < 17 else 16676901371732966822) if l < 18 else (10492717107643784189 if l < 19 else 4109949342328124254)) if l < 20 else ((5674149341518927494 if l < 21 else 1271820063411786223) if l < 22 else (14238869915909736435 if l < 23 else 2276951805549326003))) if l < 24 else (((8028872014819269312 if l < 25 else 11036181509070976562) if l < 26 else (3899598489766879159 if l < 27 else 8714245942218126980)) if l < 28 else ((8413106591929751034 if l < 29 else 7087221866701621437) if l < 30 else (6630330888599831700 if l < 31 else 6916608060290132758)))))
# Left out here: 18 repetitive lines, which define limb_22_32, limb_22, limb_23_0, limb_23_32, limb_23, limb_24_0, limb_24_32, limb_24, limb_25_0.

def limb_25_32(l: Nat) -> Nat:
    return ((((11675224085166975543 if l < 33 else 5137759053662653467) if l < 34 else (2815310206583912795 if l < 35 else 13332605670603050476)) if l < 36 else ((11568256688046491737 if l < 37 else 233158281801211563) if l < 38 else (16409476298078554271 if l < 39 else 12299743895234731852))) if l < 40 else (((3956048057356172281 if l < 41 else 15526625175446953423) if l < 42 else (12461587374613822156 if l < 43 else 6491908646347106855)) if l < 44 else ((10500650746289785578 if l < 45 else 8102279891115754010) if l < 46 else (6135362265005256526 if l < 47 else (7232 if l < 48 else 0)))))
# Left out here: 62 repetitive lines, which define limb_25, limb_26_0, limb_26_32, limb_26, limb_27_0, limb_27_32, limb_27, limb_28_0, limb_28_32, limb_28, limb_29_0, limb_29_32 and more.

def limb_35(l: Nat) -> Nat:
    return ((limb_35_0(l) if l // 32 < 1 else limb_35_32(l)) if l // 32 < 2 else (limb_35_64(l) if l // 32 < 3 else 0))
# Left out here: 136 repetitive lines, which define limb_36_0, limb_36_32, limb_36_64, limb_36, limb_37_0, limb_37_32, limb_37_64, limb_37, limb_38_0, limb_38_32, limb_38_64, limb_38 and more.

def limb_52(l: Nat) -> Nat:
    return ((limb_52_0(l) if l // 32 < 1 else limb_52_32(l)) if l // 32 < 2 else (limb_52_64(l) if l // 32 < 3 else (limb_52_96(l) if l // 32 < 4 else 0)))
def limb_53_0(l: Nat) -> Nat:
    return (0 if l < 16 else (0 if l < 24 else ((0 if l < 26 else (12380264138620796928 if l < 27 else 7736329856299137653)) if l < 28 else ((13101386527311574584 if l < 29 else 2388518413069685679) if l < 30 else (11712095924362758470 if l < 31 else 5122414259243915240)))))
# Left out here: 58 repetitive lines, which define limb_53_32, limb_53_64, limb_53_96, limb_53, limb_54_0, limb_54_32, limb_54_64, limb_54_96, limb_54, limb_55_0, limb_55_32, limb_55_64 and more.

def limb_59_0(l: Nat) -> Nat:
    return (0 if l < 16 else (0 if l < 24 else (0 if l < 28 else (0 if l < 30 else (7554419488762888192 if l < 31 else 5407833518080222057)))))
# Left out here: 28 repetitive lines, which define limb_59_32, limb_59_64, limb_59_96, limb_59, limb_60_0, limb_60_32, limb_60_64, limb_60_96, limb_60, limb_61_0, limb_61_32, limb_61_64 and more.

def limb_62_0(l: Nat) -> Nat:
    return 0
# Left out here: 78 repetitive lines, which define limb_62_32, limb_62_64, limb_62_96, limb_62, limb_63_0, limb_63_32, limb_63_64, limb_63_96, limb_63, limb_64_0, limb_64_32, limb_64_64 and more.

def limb_69(l: Nat) -> Nat:
    return ((limb_69_0(l) if l // 32 < 1 else (limb_69_32(l) if l // 32 < 2 else limb_69_64(l))) if l // 32 < 3 else (limb_69_96(l) if l // 32 < 4 else (limb_69_128(l) if l // 32 < 5 else 0)))
# Left out here: 456 repetitive lines, which define limb_70_0, limb_70_32, limb_70_64, limb_70_96, limb_70_128, limb_70, limb_71_0, limb_71_32, limb_71_64, limb_71_96, limb_71_128, limb_71 and more.

def limb_104(l: Nat) -> Nat:
    return (((limb_104_0(l) if l // 32 < 1 else limb_104_32(l)) if l // 32 < 2 else (limb_104_64(l) if l // 32 < 3 else limb_104_96(l))) if l // 32 < 4 else ((limb_104_128(l) if l // 32 < 5 else limb_104_160(l)) if l // 32 < 6 else (limb_104_192(l) if l // 32 < 7 else 0)))
# Left out here: 800 repetitive lines, which define limb_105_0, limb_105_32, limb_105_64, limb_105_96, limb_105_128, limb_105_160, limb_105_192, limb_105, limb_106_0, limb_106_32, limb_106_64, limb_106_96 and more.

def limb(k: Nat, l: Nat) -> Nat:
    return (((((((limb_0(l) if k < 1 else limb_1(l)) if k < 2 else (limb_2(l) if k < 3 else limb_3(l))) if k < 4 else ((limb_4(l) if k < 5 else limb_5(l)) if k < 6 else (limb_6(l) if k < 7 else (limb_7(l) if k < 8 else limb_8(l))))) if k < 9 else (((limb_9(l) if k < 10 else limb_10(l)) if k < 11 else (limb_11(l) if k < 12 else limb_12(l))) if k < 13 else ((limb_13(l) if k < 14 else limb_14(l)) if k < 15 else (limb_15(l) if k < 16 else (limb_16(l) if k < 17 else limb_17(l)))))) if k < 18 else ((((limb_18(l) if k < 19 else limb_19(l)) if k < 20 else (limb_20(l) if k < 21 else limb_21(l))) if k < … (3705 more characters)

@table(degree + 2)
def big(k: Nat) -> Real:
    return sum(limb(k, l) * real(2) ** (64 * l) for l in range(limbs))

@table(dim(best))
def seed(s: Nat) -> Real:
    return (-1) ** seed_sign(s) * sum(seed_limb(s, l) * real(2) ** (64 * l) for l in range(seed_limbs))

@table(dim(best))
def length(s: Nat) -> Real:
    return prod(root(occ(start(best) + s, k)) for k in range(N))

@table(dim(best), most_links)
def whole(s: Nat, e: Nat) -> Real:
    return entry(start(best) + s, start(best) + link(s, e)) * length(link(s, e)) / (unit * length(s))

# Horner's rule for P(A - origin) seed.
# The sum over a row is nested in sevens, because the checker would start its threads for every longer loop.
@table(degree + 1, dim(best))
def remainder(k: Nat, s: Nat) -> Real:
    return big(k) * seed(s) + (0 if k == 0 else big(degree + 1) * remainder(k - 1, s)
        + (-1) ** 1 * sum(whole(s, 7 * (7 * (7 * a + b) + c) + d) * remainder(k - 1, link(s, 7 * (7 * (7 * a + b) + c) + d))
            for a in range((((links(s) + 6) // 7 + 6) // 7 + 6) // 7) for b in range(min(7, ((links(s) + 6) // 7 + 6) // 7 - 7 * a))
            for c in range(min(7, (links(s) + 6) // 7 - 7 * (7 * a + b))) for d in range(min(7, links(s) - 7 * (7 * (7 * a + b) + c)))))

# The same again, modulo prime r.
def sign_mod(r: Nat, k: Nat) -> Nat:
    return 1 if k % 2 == 0 else prime(r) - 1

@table(primes, 64 * limbs + 64 * seed_limbs + scale)
def power_mod(r: Nat, k: Nat) -> Nat:
    return 1 if k == 0 else power_mod(r, k - 1) * 2 % prime(r)

@table(primes, scale, scale // 3 + 1)
def choose_mod(r: Nat, n: Nat, k: Nat) -> Nat:
    return 1 if k == 0 else 0 if n == 0 else (choose_mod(r, n - 1, k - 1) + choose_mod(r, n - 1, k)) % prime(r)

@table(primes, scale // 3 + 1, scale // 3 + 1, scale // 3 + 1)
def kraw_mod(r: Nat, a: Nat, b: Nat, m: Nat) -> Nat:
    return sum(sign_mod(r, k) * choose_mod(r, b, k) % prime(r) * choose_mod(r, a, m - k) for k in range(m + 1)) % prime(r)

@table(primes, scale // 3 + 1, scale // 3 + 1, scale // 3 + 1)
def coulomb_mod(r: Nat, K: Nat, a: Nat, c: Nat) -> Nat:
    return sum(kraw_mod(r, K - m, m, K - a) * kraw_mod(r, c, K - c, m) % prime(r)
        * (choose_mod(r, 2 * m, m) * power_mod(r, scale - (K + 2 * m)) % prime(r)) for m in range(K + 1)) % prime(r)

def entry_mod(r: Nat, s: Nat, t: Nat) -> Nat:
    far = apart(s, t)
    return 0 if 2 < far else sum(0 if i == j or absent(t, occ(s, i)) + absent(t, occ(s, j)) < far else sum(
        coulomb_mod(r, occ(s, i) + occ(s, j), occ(s, i), c) * (distinct(s, i, j, c) * sign_mod(r, crossings(s, i, j, c))) % prime(r)
        if key(s) + tag(c) + tag(occ(s, i) + occ(s, j) - c) == key(t) + tag(occ(s, i)) + tag(occ(s, j)) else 0
        for c in range(occ(s, i) + occ(s, j) + 1)) for i in range(N) for j in range(N))

@table(primes, degree + 2)
def big_mod(r: Nat, k: Nat) -> Nat:
    return sum(limb(k, l) % prime(r) * power_mod(r, 64 * l) % prime(r) for l in range(limbs)) % prime(r)

@table(primes, dim(best))
def seed_mod(r: Nat, s: Nat) -> Nat:
    return sign_mod(r, seed_sign(s)) * (sum(seed_limb(s, l) % prime(r) * power_mod(r, 64 * l) % prime(r) for l in range(seed_limbs)) % prime(r)) % prime(r)

@table(primes, dim(best), most_links)
def whole_mod(r: Nat, s: Nat, e: Nat) -> Nat:
    return entry_mod(r, start(best) + s, start(best) + link(s, e)) % prime(r) if e < links(s) else 0

@table(primes, degree + 1, dim(best))
def remainder_mod(r: Nat, k: Nat, s: Nat) -> Nat:
    return (big_mod(r, k) * seed_mod(r, s) + (0 if k == 0 else big_mod(r, degree + 1) * remainder_mod(r, k - 1, s)
        + sign_mod(r, 1) * (sum(whole_mod(r, s, 7 * (7 * (7 * a + b) + c) + d) * remainder_mod(r, k - 1, link(s, 7 * (7 * (7 * a + b) + c) + d))
            for a in range((((links(s) + 6) // 7 + 6) // 7 + 6) // 7) for b in range(min(7, ((links(s) + 6) // 7 + 6) // 7 - 7 * a))
            for c in range(min(7, (links(s) + 6) // 7 - 7 * (7 * a + b))) for d in range(min(7, links(s) - 7 * (7 * (7 * a + b) + c)))) % prime(r)))) % prime(r)

weight = 1 / sum((length(s) * seed(s)) ** 2 for s in range(dim(best)))
modulus = prod(real(prime(r)) for r in range(primes))
ceiling = upper - spring * (real(best) + N)

assert (unit * big(degree + 1) <= lower - spring * (real(best) + N) and ceiling <= unit * (big(degree + 1) + real(2) ** width)
    and all(2 <= prime(r) and prime(r) < 32768 * 32768 and all(d < 2 or prime(r) % d != 0 for d in range(32768)) and all(prime(r) < prime(p) for p in range(r)) for r in range(primes))
    and all(i == j or 3 * (occ(start(best) + s, i) + occ(start(best) + s, j)) <= scale for s in range(dim(best)) for i in range(N) for j in range(N))
    and all(link(s, e) < dim(best) for s in range(dim(best)) for e in range(links(s)))
    and all(2 < apart(start(best) + s, start(best) + t) or sum(1 if link(s, e) == t else 0 for e in range(links(s))) == 1 for s in range(dim(best)) for t in range(dim(best)))
    and all(abs(remainder(degree, s)) < modulus and all(remainder_mod(r, degree, s) == 0 for r in range(primes)) for s in range(dim(best)))
    and psd(dim(best), lambda s, t: entry(start(best) + s, start(best) + t) + weight * (length(s) * seed(s)) * (length(t) * seed(t)) - (ceiling if s == t else 0)))
```

The certificate's arrays, by value or by size: amplitude: 23 × 25 × 36; start: 56; dim: 55; occ: 28767 × 6; raised: 28767 × 6; tag: 49; trial: 1206; prime: 630; links: 1206; link: 1206 × 76; seed_sign: 1206; seed_limb: 1206 × 2.

## Proof

Comments that start with `-->` or `/->` are Lean's own output: what is new in the first goal and its hypotheses before the next tactic, apart from very long entries. In them, … is a subterm that hasn't changed since that goal or hypothesis was last shown.

```lean
/-! ## Matrix elements between products of lowest-Landau-level orbitals -/
noncomputable section
namespace Dot
open Finset ComplexConjugate Real

def HasInt {X} [MeasureSpace X] (f : X → ℂ) (v : ℂ) : Prop := Integrable f ∧ ∫ x, f x = v

section
variable {X ι : Type} [MeasureSpace X] {f g : X → ℂ} {v w : ℂ}
lemma HasInt.cg (h : HasInt f v) (a : ∀ x, f x = g x) (b : v = w) : HasInt g w :=
  funext a ▸ b ▸ h
lemma HasInt.mul (h : HasInt f v) (c : ℂ) : HasInt (fun x => c * f x) (c * v) :=
  ⟨h.1.const_mul c, by rw [integral_const_mul, h.2]⟩
lemma HasInt.add (h : HasInt f v) (k : HasInt g w) : HasInt (fun x => f x + g x) (v + w) :=
  ⟨h.1.add k.1, by rw [integral_add h.1 k.1, h.2, k.2]⟩
lemma HasInt.sum (s : Finset ι) {f : ι → X → ℂ} {v : ι → ℂ} (h : ∀ i ∈ s, HasInt (f i) (v i)) :
    HasInt (fun x => ∑ i ∈ s, f i x) (∑ i ∈ s, v i) :=
  ⟨integrable_finsetSum _ fun i hi => (h i hi).1, by
    --> ⊢ ∫ (x : X), (fun x => ∑ i ∈ s, f i x) x = ∑ i ∈ s, v i
    rw [integral_finsetSum _ fun i hi => (h i hi).1]; /-> ⊢ ∑ i ∈ s, ∫ (a : X), f i a = ∑ i ∈ s, v i -/ exact sum_congr rfl fun i hi => (h i hi).2⟩
end

def gauss (z : ℂ) : ℝ := rexp (-(1 / 2) * ‖z‖ ^ 2)

lemma radial {q : ℝ} (hq : -2 < q) (n : ℕ) :
    ∫ z : ℂ, ‖z‖ ^ q * gauss z * ‖z‖ ^ n = π * 2 ^ ((q + n + 2) / 2) * Gamma ((q + n + 2) / 2) := by
  have h := Complex.integral_rpow_mul_exp_neg_mul_rpow (p := 2) (q := q + n) (b := 1 / 2)
    (by norm_num) (by linarith [n.cast_nonneg (α := ℝ)]) (by norm_num)
  --> h : ∫ (x : ℂ), ‖x‖ ^ (q + ↑n) * rexp (-(1 / 2) * ‖x‖ ^ 2) = 2 * π / 2 * (1 / 2) ^ (-(q + ↑n + 2) / 2) * Gamma ((q + ↑n + 2) / 2)
  refine (integral_congr_ae ?_).trans (h.trans ?_)
  --> ⊢ (fun z => ‖z‖ ^ q * gauss z * ‖z‖ ^ n) =ᵐ[volume] fun a => ‖a‖ ^ (q + ↑n) * rexp (-(1 / 2) * ‖a‖ ^ 2)
  · filter_upwards [Measure.ae_ne volume (0 : ℂ)] with z hz
    --> z : ℂ;  hz : z ≠ 0  ⊢ ‖z‖ ^ q * gauss z * ‖z‖ ^ n = ‖z‖ ^ (q + ↑n) * rexp (-(1 / 2) * ‖z‖ ^ 2)
    rw [rpow_add (by simpa), gauss]; simp; /-> ⊢ ‖z‖ ^ q * rexp (-(2⁻¹ * ‖z‖ ^ 2)) * ‖z‖ ^ n = ‖z‖ ^ q * ‖z‖ ^ n * rexp (-(2⁻¹ * ‖z‖ ^ 2)) -/ ring
  --> ⊢ 2 * π / 2 * (1 / 2) ^ (-(q + ↑n + 2) / 2) * Gamma ((q + ↑n + 2) / 2) = …
  · rw [neg_div, rpow_neg (by norm_num), ← inv_rpow (by norm_num)]; /-> ⊢ 2 * π / 2 * (1 / 2)⁻¹ ^ ((q + ↑n + 2) / 2) * Gamma ((q + ↑n + 2) / 2) = … -/ norm_num

lemma oneBody {q : ℝ} (hq : -2 < q) (a b : ℕ) :
    HasInt (fun z : ℂ => (‖z‖ ^ q * gauss z : ℝ) * (z ^ a * conj z ^ b))
      (if a = b then (π * 2 ^ (q / 2 + a + 1) * Gamma (q / 2 + a + 1) : ℝ) else 0) := by
  constructor
  --> ⊢ Integrable (fun z => ↑(‖z‖ ^ q * gauss z) * (z ^ a * (starRingEnd ℂ) z ^ b)) volume
  · have : 0 < q + (a + b : ℕ) + 2 := by linarith [(a + b).cast_nonneg (α := ℝ)]
    refine (Integrable.of_integral_ne_zero (ne_of_eq_of_ne (radial hq (a + b)) (by positivity))).mono
      (Measurable.aestronglyMeasurable (by unfold gauss; fun_prop)) (.of_forall fun z => ?_)
    --> z : ℂ
    --> ⊢ ‖↑(‖z‖ ^ q * gauss z) * (z ^ a * (starRingEnd ℂ) z ^ b)‖ ≤ ‖‖z‖ ^ q * gauss z * ‖z‖ ^ (a + b)‖
    simp [pow_add]
  --> ⊢ ∫ (x : ℂ), … x = if a = b then … else 0
  split_ifs with h
  --> h : a = b
  --> ⊢ ∫ (x : ℂ), (fun z => ↑(‖z‖ ^ q * gauss z) * (z ^ a * (starRingEnd ℂ) z ^ b)) x = ↑(π * 2 ^ (q / 2 + ↑a + 1) * Gamma (q / 2 + ↑a + 1))
  · subst h
    --> ⊢ ∫ (x : ℂ), (fun z => ↑(‖z‖ ^ q * gauss z) * (z ^ a * (starRingEnd ℂ) z ^ a)) x = …
    rw [show q / 2 + a + 1 = (q + (2 * a : ℕ) + 2) / 2 by push_cast; ring, ← radial hq,
      ← integral_complex_ofReal]
    --> ⊢ … = ∫ (x : ℂ), ↑(‖x‖ ^ q * gauss x * ‖x‖ ^ (2 * a))
    congr 1; ext z
    --> z : ℂ
    --> ⊢ (fun z => ↑(‖z‖ ^ q * gauss z) * (z ^ a * (starRingEnd ℂ) z ^ a)) z = ↑(‖z‖ ^ q * gauss z * ‖z‖ ^ (2 * a))
    simp only [← mul_pow, Complex.mul_conj']; push_cast; /-> ⊢ ↑(‖z‖ ^ q) * ↑(gauss z) * (↑‖z‖ ^ 2) ^ a = ↑(‖z‖ ^ q) * ↑(gauss z) * ↑‖z‖ ^ (2 * a) -/ ring
  --> h : ¬a = b  ⊢ ∫ (x : ℂ), (fun z => ↑(‖z‖ ^ q * gauss z) * (z ^ a * (starRingEnd ℂ) z ^ b)) x = 0
  · let u := Circle.exp (π / (a - b))
    have hu : (u : ℂ) ^ a * conj (u : ℂ) ^ b = -1 := by
      have : (a : ℂ) - b ≠ 0 := sub_ne_zero.2 (by exact_mod_cast h)
      simp only [u, Circle.coe_exp, ← Complex.exp_conj, ← Complex.exp_nat_mul, ← Complex.exp_add,
        ← Complex.exp_pi_mul_I, map_mul, Complex.conj_ofReal, Complex.conj_I]
      --> ⊢ Complex.exp (↑a * (↑(π / (↑a - ↑b)) * Complex.I) + ↑b * (↑(π / (↑a - ↑b)) * -Complex.I)) = Complex.exp (↑π * Complex.I)
      congr 1; push_cast; field_simp; /-> ⊢ ↑a + -↑b = ↑a - ↑b -/ ring
    have e := integral_comp (rotation u) fun z : ℂ => (‖z‖ ^ q * gauss z : ℝ) * (z ^ a * conj z ^ b)
    --> e : ∫ (x : ℂ), ↑(‖(rotation u) x‖ ^ q * gauss ((rotation u) x)) * ((rotation u) x ^ a * (starRingEnd ℂ) ((rotation u) x) ^ b) = ∫ (y : ℂ), ↑(‖y‖ ^ q * gauss y) * (y ^ a * (starRingEnd ℂ) y ^ b)
    rw [← CharZero.neg_eq_self_iff, ← integral_neg, ← e]
    --> ⊢ ∫ (a_1 : ℂ), -(↑(‖a_1‖ ^ q * gauss a_1) * (a_1 ^ a * (starRingEnd ℂ) a_1 ^ b)) = ∫ (x : ℂ), ↑(‖(rotation u) x‖ ^ q * gauss ((rotation u) x)) * ((rotation u) x ^ a * (starRingEnd ℂ) ((rotation u) x) ^ b)
    congr 1; ext z
    --> z : ℂ
    --> ⊢ -(↑(‖z‖ ^ q * gauss z) * (z ^ a * (starRingEnd ℂ) z ^ b)) = ↑(‖(rotation u) z‖ ^ q * gauss ((rotation u) z)) * ((rotation u) z ^ a * (starRingEnd ℂ) ((rotation u) z) ^ b)
    simp only [rotation_apply, gauss, norm_mul, Circle.norm_coe, one_mul, map_mul, mul_pow]
    --> ⊢ -(↑(‖z‖ ^ q * rexp (-(1 / 2) * ‖z‖ ^ 2)) * (z ^ a * (starRingEnd ℂ) z ^ b)) = ↑(‖z‖ ^ q * rexp (-(1 / 2) * ‖z‖ ^ 2)) * (↑u ^ a * z ^ a * ((starRingEnd ℂ) ↑u ^ b * (starRingEnd ℂ) z ^ b))
    rw [mul_mul_mul_comm ((u : ℂ) ^ a), hu]; /-> ⊢ … = … * (-1 * (z ^ a * (starRingEnd ℂ) z ^ b)) -/ ring

def sf (a : ℕ) : ℝ := √(a.factorial)
lemma sf_pos (a : ℕ) : 0 < sf a := by unfold sf; positivity
lemma sf_sq (a : ℕ) : sf a ^ 2 = a.factorial := sq_sqrt (by positivity)
def nr (a : ℕ) : ℝ := √(2 * π) * √2 ^ a * sf a
lemma nr_pos (a : ℕ) : 0 < nr a := by unfold nr sf; /-> ⊢ 0 < √(2 * π) * √2 ^ a * √↑a.factorial -/ positivity
/-- The normalised orbitals, without their Gaussian. -/
def orb (a : ℕ) (z : ℂ) : ℂ := z ^ a / nr a
def mom (q : ℝ) (a : ℕ) : ℝ := 2 ^ (q / 2) * Gamma (q / 2 + a + 1) / a.factorial

lemma orb_int {q : ℝ} (hq : -2 < q) (a b : ℕ) :
    HasInt (fun z : ℂ => (‖z‖ ^ q : ℝ) * (gauss z * (orb a z * conj (orb b z))))
      (if a = b then mom q a else 0 : ℝ) := by
  refine ((oneBody hq a b).mul (1 / (nr a * nr b) : ℝ)).cg (fun z => by simp [orb]; ring) ?_
  --> ⊢ (↑(1 / (nr a * nr b)) * if a = b then ↑(π * 2 ^ (q / 2 + ↑a + 1) * Gamma (q / 2 + ↑a + 1)) else 0) = ↑(if a = b then mom q a else 0)
  split_ifs with h
  --> h : a = b  ⊢ ↑(1 / (nr a * nr b)) * ↑(π * 2 ^ (q / 2 + ↑a + 1) * Gamma (q / 2 + ↑a + 1)) = ↑(mom q a)
  · subst h
    --> ⊢ ↑(1 / (nr a * nr a)) * ↑(π * 2 ^ (q / 2 + ↑a + 1) * Gamma (q / 2 + ↑a + 1)) = ↑(mom q a)
    have : nr a * nr a = 2 * π * 2 ^ a * a.factorial := by
      rw [← sq, nr, mul_pow, mul_pow, sf_sq, sq_sqrt (by positivity), pow_right_comm]; /-> ⊢ 2 * π * (√2 ^ 2) ^ a * ↑a.factorial = 2 * π * 2 ^ a * ↑a.factorial -/ simp
    rw [← Complex.ofReal_mul, this, mom, rpow_add two_pos, rpow_add two_pos]
    --> ⊢ ↑(1 / (2 * π * 2 ^ a * ↑a.factorial) * (π * (2 ^ (q / 2) * 2 ^ ↑a * 2 ^ 1) * Gamma (q / 2 + ↑a + 1))) = ↑(2 ^ (q / 2) * Gamma (q / 2 + ↑a + 1) / ↑a.factorial)
    congr 1; simp; /-> ⊢ (↑a.factorial)⁻¹ * ((2 ^ a)⁻¹ * (π⁻¹ * 2⁻¹)) * (π * (2 ^ (q / 2) * 2 ^ a * 2) * Gamma (q / 2 + ↑a + 1)) = … / ↑a.factorial -/ field_simp
  --> h : ¬a = b  ⊢ ↑(1 / (nr a * nr b)) * 0 = ↑0
  · simp

lemma mom_zero (a : ℕ) : mom 0 a = 1 := by simp [mom, Gamma_nat_eq_factorial, a.factorial_ne_zero]
lemma mom_two (a : ℕ) : mom 2 a = 2 * (a + 1) := by
  rw [mom, show (2 : ℝ) / 2 + a = a + 1 by ring, Gamma_add_one (by positivity), Gamma_nat_eq_factorial]
  --> ⊢ 2 ^ (2 / 2) * ((↑a + 1) * ↑a.factorial) / ↑a.factorial = 2 * (↑a + 1)
  simp; /-> ⊢ 2 * ((↑a + 1) * ↑a.factorial) / ↑a.factorial = 2 * (↑a + 1) -/ field_simp

/-- Haldane's pseudopotentials. -/
def pseudo (m : ℕ) : ℝ := √π / 2 * (2 * m).choose m / 4 ^ m
lemma mom_inv (a : ℕ) : mom (-1) a = √2 * pseudo a := by
  have : Gamma (-1 / 2 + a + 1) = 2 * pseudo a * a.factorial := by
    induction a with
    --> ⊢ Gamma (-1 / 2 + ↑0 + 1) = 2 * pseudo 0 * ↑(Nat.factorial 0)
    | zero => norm_num [pseudo, Gamma_one_half_eq]; /-> ⊢ √π = 2 * (√π / 2) -/ ring
    | succ n ih =>
      --> n : ℕ;  ih : Gamma (-1 / 2 + ↑n + 1) = 2 * pseudo n * ↑n.factorial
      --> ⊢ Gamma (-1 / 2 + ↑(n + 1) + 1) = 2 * pseudo (n + 1) * ↑(n + 1).factorial
      have h : ((n : ℝ) + 1) * (2 * (n + 1)).choose (n + 1) = 2 * (2 * n + 1) * (2 * n).choose n := by
        exact_mod_cast Nat.succ_mul_centralBinom_succ n
      rw [Nat.cast_succ, ← add_assoc, Gamma_add_one (by linarith [n.cast_nonneg (α := ℝ)]), ih,
        Nat.factorial_succ]
      --> ⊢ (-1 / 2 + ↑n + 1) * (2 * pseudo n * ↑n.factorial) = 2 * pseudo (n + 1) * ↑((n + 1) * n.factorial)
      unfold pseudo; push_cast
      --> ⊢ (-1 / 2 + ↑n + 1) * (2 * (√π / 2 * ↑((2 * n).choose n) / 4 ^ n) * ↑n.factorial) = 2 * (√π / 2 * ↑((2 * (n + 1)).choose (n + 1)) / 4 ^ (n + 1)) * ((↑n + 1) * ↑n.factorial)
      linear_combination (-√π * n.factorial / 4 ^ (n + 1)) * h
  rw [mom, this, neg_div, rpow_neg two_pos.le, ← sqrt_eq_rpow]; field_simp; /-> ⊢ 2 * pseudo a = √2 ^ 2 * pseudo a -/ simp

variable {N : ℕ}
abbrev Idx (N : ℕ) := Fin N → ℕ
def Phi (α : Idx N) (z : Fin N → ℂ) : ℂ := ∏ i, orb (α i) (z i)
def wt (z : Fin N → ℂ) : ℝ := ∏ i, gauss (z i)
/-- `F` has matrix element `v` between two products of orbitals. -/
def Elem (F : (Fin N → ℂ) → ℝ) (α β : Idx N) (v : ℝ) : Prop :=
  HasInt (fun z => F z * (wt z * (Phi α z * conj (Phi β z)))) v

lemma elem_pow {q : ℝ} (hq : -2 < q) (j : Fin N) (α β : Idx N) :
    Elem (fun z => ‖z j‖ ^ q) α β (if α = β then mom q (α j) else 0) := by
  have h i := orb_int (q := if i = j then q else 0) (by split_ifs <;> linarith) (α i) (β i)
  --> h : ∀ (i : Fin N), HasInt (fun z => ↑(‖z‖ ^ if i = j then q else 0) * (↑(gauss z) * (orb (α i) z * (starRingEnd ℂ) (orb (β i) z)))) ↑(if α i = β i then mom (if i = j then q else 0) (α i) else 0)
  refine HasInt.cg ⟨Integrable.fintype_prod fun i => (h i).1, rfl⟩ (fun z => ?_) ?_
  --> z : Fin N → ℂ
  --> ⊢ ∏ i, ↑(‖z i‖ ^ if i = j then q else 0) * (↑(gauss (z i)) * (orb (α i) (z i) * (starRingEnd ℂ) (orb (β i) (z i)))) = ↑((fun z => ‖z j‖ ^ q) z) * (↑(wt z) * (Phi α z * (starRingEnd ℂ) (Phi β z)))
  · simp only [prod_mul_distrib, Phi, wt, map_prod, Complex.ofReal_prod]
    --> ⊢ (∏ x, ↑(‖z x‖ ^ if x = j then q else 0)) * ((∏ x, ↑(gauss (z x))) * ((∏ x, orb (α x) (z x)) * ∏ x, (starRingEnd ℂ) (orb (β x) (z x)))) = ↑(‖z j‖ ^ q) * ((∏ x, ↑(gauss (z x))) * ((∏ x, orb (α x) (z x)) * ∏ x, (starRingEnd ℂ) (orb (β x) (z x))))
    rw [Fintype.prod_eq_single j fun i hi => by simp [hi], if_pos rfl]
  --> ⊢ ∫ (x : Fin N → ℂ), ∏ i, ↑(‖x i‖ ^ if i = j then q else 0) * (↑(gauss (x i)) * (orb (α i) (x i) * (starRingEnd ℂ) (orb (β i) (x i)))) = ↑(if α = β then mom q (α j) else 0)
  · rw [integral_fintype_prod_volume_eq_prod fun i (z : ℂ) =>
      (‖z‖ ^ (if i = j then q else 0) : ℝ) * (gauss z * (orb (α i) z * conj (orb (β i) z)))]
    --> ⊢ ∏ i, ∫ (x : ℂ), ↑(‖x‖ ^ if i = j then q else 0) * (↑(gauss x) * (orb (α i) x * (starRingEnd ℂ) (orb (β i) x))) = ↑(if α = β then mom q (α j) else 0)
    simp only [fun i => (h i).2]
    --> ⊢ ∏ x, ↑(if α x = β x then mom (if x = j then q else 0) (α x) else 0) = ↑(if α = β then mom q (α j) else 0)
    split_ifs with e
    --> e : α = β  ⊢ ∏ x, ↑(if α x = β x then mom (if x = j then q else 0) (α x) else 0) = ↑(mom q (α j))
    · subst e; rw [Fintype.prod_eq_single j fun i hi => by simp [hi, mom_zero]]; /-> h : ∀ (i : Fin N), HasInt (fun z => ↑(‖z‖ ^ if i = j then q else 0) * (↑(gauss z) * (orb (α i) z * (starRingEnd ℂ) (orb (α i) z)))) ↑(if α i = α i then mom (if i = j then q else 0) (α i) else 0)  ⊢ ↑(if α j = α j then mom (if j = j then q else 0) (α j) else 0) = ↑(mom q (α j)) -/ simp
    --> e : ¬α = β  ⊢ ∏ x, ↑(if α x = β x then mom (if x = j then q else 0) (α x) else 0) = ↑0
    · obtain ⟨i, hi⟩ := Function.ne_iff.1 e
      --> i : Fin N;  hi : α i ≠ β i
      exact prod_eq_zero (mem_univ i) (by simp [hi])

/-- Krawtchouk's numbers: the coefficient of `x ^ m` in `(1 + x) ^ a * (1 - x) ^ b`. -/
def kr (a b m : ℕ) : ℝ := ∑ k ∈ range (m + 1), (-1) ^ k * b.choose k * a.choose (m - k)

lemma kr_spec (a b : ℕ) (u v : ℂ) :
    (u + v) ^ a * (u - v) ^ b = ∑ m ∈ range (a + b + 1), kr a b m * (u ^ (a + b - m) * v ^ m) := by
  let f k l : ℂ := (-v) ^ k * u ^ (b - k) * b.choose k * (v ^ l * u ^ (a - l) * a.choose l)
  trans ∑ m ∈ range (a + b + 1), ∑ k ∈ range (m + 1), f k (m - k)
  --> ⊢ (u + v) ^ a * (u - v) ^ b = ∑ m ∈ range (a + b + 1), ∑ k ∈ range (m + 1), f k (m - k)
  · rw [sum_range_diag_flip, mul_comm, sub_eq_neg_add, add_comm u, add_pow, add_pow, sum_mul_sum]
    --> ⊢ ∑ i ∈ range (b + 1), ∑ j ∈ range (a + 1), (-v) ^ i * u ^ (b - i) * ↑(b.choose i) * (v ^ j * u ^ (a - j) * ↑(a.choose j)) = ∑ m ∈ range (a + b + 1), ∑ k ∈ range (a + b + 1 - m), f m k
    refine sum_subset_zero_on_sdiff (range_mono (by omega)) (fun k hk => ?_) fun k hk => ?_
    --> k : ℕ;  hk : k ∈ range (a + b + 1) \ range (b + 1)  ⊢ ∑ k_1 ∈ range (a + b + 1 - k), f k k_1 = 0
    · simp [f, Nat.choose_eq_zero_of_lt (show b < k by simp at hk; /-> hk : k ≤ a + b ∧ b < k -/ omega)]
    --> k : ℕ;  hk : k ∈ range (b + 1)
    --> ⊢ ∑ j ∈ range (a + 1), (-v) ^ k * u ^ (b - k) * ↑(b.choose k) * … = ∑ k_1 ∈ range (a + b + 1 - k), f k k_1
    · refine sum_subset (range_mono (by simp at hk; omega)) fun l _ hl => ?_
      --> l : ℕ;  x✝ : l ∈ range (a + b + 1 - k);  hl : l ∉ range (a + 1)
      --> ⊢ (-v) ^ k * u ^ (b - k) * ↑(b.choose k) * (v ^ l * u ^ (a - l) * ↑(a.choose l)) = 0
      simp [Nat.choose_eq_zero_of_lt (show a < l by simpa using hl)]
  --> ⊢ ∑ m ∈ range (a + b + 1), ∑ k ∈ range (m + 1), f k (m - k) = …
  refine sum_congr rfl fun m _ => ?_
  --> m : ℕ;  x✝ : m ∈ range (a + b + 1)
  --> ⊢ ∑ k ∈ range (m + 1), f k (m - k) = ↑(kr a b m) * (u ^ (a + b - m) * v ^ m)
  simp only [kr]; push_cast; rw [sum_mul]
  --> ⊢ ∑ k ∈ range (m + 1), f k (m - k) = ∑ i ∈ range (m + 1), (-1) ^ i * ↑(b.choose i) * ↑(a.choose (m - i)) * (u ^ (a + b - m) * v ^ m)
  refine sum_congr rfl fun k hk => ?_
  --> k : ℕ;  hk : k ∈ range (m + 1)
  --> ⊢ f k (m - k) = (-1) ^ k * ↑(b.choose k) * ↑(a.choose (m - k)) * (u ^ (a + b - m) * v ^ m)
  obtain ⟨l, rfl⟩ := Nat.exists_eq_add_of_le (mem_range_succ_iff.1 hk)
  --> l : ℕ;  x✝ : k + l ∈ range (a + b + 1);  hk : k ∈ range (k + l + 1)
  --> ⊢ f k (k + l - k) = (-1) ^ k * ↑(b.choose k) * ↑(a.choose (k + l - k)) * (u ^ (a + b - (k + l)) * v ^ (k + l))
  simp only [f, Nat.add_sub_cancel_left]
  --> ⊢ (-v) ^ k * u ^ (b - k) * ↑(b.choose k) * (v ^ l * u ^ (a - l) * ↑(a.choose l)) = (-1) ^ k * ↑(b.choose k) * ↑(a.choose l) * …
  by_cases h : b < k; /-> h : b < k -/ · simp [Nat.choose_eq_zero_of_lt h]
  --> h : ¬b < k
  by_cases h' : a < l; /-> h' : a < l -/ · simp [Nat.choose_eq_zero_of_lt h']
  --> h' : ¬a < l
  rw [show a + b - (k + l) = (b - k) + (a - l) by omega, neg_pow]; /-> ⊢ (-1) ^ k * v ^ k * u ^ (b - k) * ↑(b.choose k) * … = … * (u ^ (b - k + (a - l)) * v ^ (k + l)) -/ ring

lemma kr_symm {K a m : ℕ} (ha : a ≤ K) (hm : m ≤ K) :
    kr a (K - a) m * (sf m ^ 2 * sf (K - m) ^ 2) = kr (K - m) m (K - a) * (sf a ^ 2 * sf (K - a) ^ 2) := by
  have e (a b m : ℕ) : kr a b m = ∑ k ∈ range (min b m + 1), (-1 : ℝ) ^ k * b.choose k * a.choose (m - k) :=
    (sum_subset (range_mono (by omega)) fun k p q => by
      --> ha : a✝ ≤ K;  hm : m✝ ≤ K;  b k : ℕ;  p : k ∈ range (m + 1);  q : k ∉ range (min b m + 1)
      --> ⊢ (-1) ^ k * ↑(b.choose k) * ↑(a.choose (m - k)) = 0
      simp [Nat.choose_eq_zero_of_lt (show b < k by rw [mem_range] at p q; omega)]).symm
  simp only [e, sf_sq, sum_mul, min_comm m]; refine sum_congr rfl fun k h => ?_
  --> k : ℕ;  h : k ∈ range (min (K - a) m + 1)
  --> ⊢ (-1) ^ k * ↑((K - a).choose k) * ↑(a.choose (m - k)) * (↑m.factorial * ↑(K - m).factorial) = (-1) ^ k * ↑(m.choose k) * ↑((K - m).choose (K - a - k)) * (↑a.factorial * ↑(K - a).factorial)
  rw [mem_range] at h
  --> h : k < min (K - a) m + 1
  by_cases l : a < m - k
  --> l : a < m - k
  · simp [Nat.choose_eq_zero_of_lt l, Nat.choose_eq_zero_of_lt (show K - m < K - a - k by omega)]
  --> l : ¬a < m - k
  iterate 4 rw [Nat.cast_choose ℝ (by omega)]
  --> ⊢ (-1) ^ k * (↑(K - a).factorial / (↑k.factorial * ↑(K - a - k).factorial)) * (↑a.factorial / (↑(m - k).factorial * ↑(a - (m - k)).factorial)) * (↑m.factorial * ↑(K - m).factorial) = (-1) ^ k * (↑m.factorial / (↑k.factorial * ↑(m - k).factorial)) * (↑(K - m).factorial / (↑(K - a - k).factorial * ↑(K - m - (K - a - k)).factorial)) * (↑a.factorial * ↑(K - a).factorial)
  rw [show K - m - (K - a - k) = a - (m - k) by omega]; /-> ⊢ … = … * (↑(K - m).factorial / (↑(K - a - k).factorial * ↑(a - (m - k)).factorial)) * (↑a.factorial * ↑(K - a).factorial) -/ ring

/-- From orbitals `a, K - a` to relative angular momentum `m`. -/
def rot (K a m : ℕ) : ℝ := kr a (K - a) m * (sf m * sf (K - m)) / (sf a * sf (K - a) * √2 ^ K)
/-- The Coulomb matrix element between orbitals `a, K - a` and `c, K - c`. -/
def coul (K a c : ℕ) : ℝ := ∑ m ∈ range (K + 1), rot K a m * rot K c m * pseudo m

lemma orb_rot (a b : ℕ) (u v : ℂ) : orb a ((u + v) / √2) * orb b ((u - v) / √2) =
    ∑ m ∈ range (a + b + 1), rot (a + b) a m * (orb (a + b - m) u * orb m v) := by
  trans (u + v) ^ a * (u - v) ^ b / (√2 ^ (a + b) * nr a * nr b)
  --> ⊢ … = (u + v) ^ a * (u - v) ^ b / (↑√2 ^ (a + b) * ↑(nr a) * ↑(nr b))
  · simp only [orb, div_pow]; /-> ⊢ (u + v) ^ a / ↑√2 ^ a / ↑(nr a) * ((u - v) ^ b / ↑√2 ^ b / ↑(nr b)) = … -/ ring
  --> ⊢ (u + v) ^ a * (u - v) ^ b / (↑√2 ^ (a + b) * ↑(nr a) * ↑(nr b)) = …
  rw [kr_spec, sum_div]
  --> ⊢ ∑ i ∈ range (a + b + 1), ↑(kr a b i) * (u ^ (a + b - i) * v ^ i) / (↑√2 ^ (a + b) * ↑(nr a) * ↑(nr b)) = …
  refine sum_congr rfl fun m hm => ?_
  --> m : ℕ;  hm : m ∈ range (a + b + 1)
  --> ⊢ ↑(kr a b m) * (u ^ (a + b - m) * v ^ m) / (↑√2 ^ (a + b) * ↑(nr a) * ↑(nr b)) = …
  have h : ((√2 : ℝ) : ℂ) ^ (a + b - m) = √2 ^ a * √2 ^ b / √2 ^ m := by
    rw [pow_sub₀ _ (by simp) (mem_range_succ_iff.1 hm)]; /-> ⊢ ↑√2 ^ (a + b) * (↑√2 ^ m)⁻¹ = ↑√2 ^ a * ↑√2 ^ b / ↑√2 ^ m -/ ring
  have s n : (sf n : ℂ) ≠ 0 := by exact_mod_cast (sf_pos n).ne'
  have : ((√2 : ℝ) : ℂ) ≠ 0 := by simp
  simp only [rot, orb, nr, Nat.add_sub_cancel_left]; push_cast
  --> ⊢ … / (↑√2 ^ (a + b) * (↑√(2 * π) * ↑√2 ^ a * ↑(sf a)) * (↑√(2 * π) * ↑√2 ^ b * ↑(sf b))) = ↑(kr a b m) * (↑(sf m) * ↑(sf (a + b - m))) / (↑(sf a) * ↑(sf b) * ↑√2 ^ (a + b)) * (u ^ (a + b - m) / (↑√(2 * π) * ↑√2 ^ (a + b - m) * ↑(sf (a + b - m))) * (v ^ m / (↑√(2 * π) * ↑√2 ^ m * ↑(sf m))))
  have := s m; have := s (a + b - m)
  --> this✝ : ↑(sf m) ≠ 0;  this : ↑(sf (a + b - m)) ≠ 0
  rw [h]; /-> ⊢ … = … * (u ^ (a + b - m) / (↑√(2 * π) * (↑√2 ^ a * ↑√2 ^ b / ↑√2 ^ m) * ↑(sf (a + b - m))) * …) -/ field_simp

def put {T} (z : Fin N → T) (i j : Fin N) (x y : T) : Fin N → T :=
  fun k => if k = i then x else if k = j then y else z k

lemma prod_two {M} [CommMonoid M] {i j : Fin N} (h : i ≠ j) (f : Fin N → M) :
    ∏ k, f k = f i * f j * ∏ k, if k = i then 1 else if k = j then 1 else f k := by
  rw [← Fintype.prod_ite_eq' i f, ← Fintype.prod_ite_eq' j f, ← prod_mul_distrib, ← prod_mul_distrib]
  --> ⊢ ∏ k, f k = ∏ x, ((if x = i then f x else 1) * if x = j then f x else 1) * if x = i then 1 else if x = j then 1 else f x
  refine prod_congr rfl fun k _ => ?_
  --> k : Fin N;  x✝ : k ∈ univ
  --> ⊢ f k = ((if k = i then f k else 1) * if k = j then f k else 1) * if k = i then 1 else if k = j then 1 else f k
  split_ifs <;> simp_all

/-- Centre-of-mass and relative coordinates of a pair. -/
def flp (i j : Fin N) : (Fin N → ℂ) →ₗ[ℝ] Fin N → ℂ where
  toFun z := put z i j ((z i + z j) / √2) ((z i - z j) / √2)
  map_add' x y := by ext k; simp only [put, Pi.add_apply]; /-> k : Fin N  ⊢ (if k = i then (x i + y i + (x j + y j)) / ↑√2 else if k = j then (x i + y i - (x j + y j)) / ↑√2 else x k + y k) = (if k = i then (x i + x j) / ↑√2 else if k = j then (x i - x j) / ↑√2 else x k) + if k = i then (y i + y j) / ↑√2 else if k = j then (y i - y j) / ↑√2 else y k -/ split_ifs <;> ring
  map_smul' c x := by ext k; simp [put]; /-> k : Fin N  ⊢ (if k = i then (↑c * x i + ↑c * x j) / ↑√2 else if k = j then (↑c * x i - ↑c * x j) / ↑√2 else ↑c * x k) = if k = i then ↑c * ((x i + x j) / ↑√2) else if k = j then ↑c * ((x i - x j) / ↑√2) else ↑c * x k -/ split_ifs <;> ring

lemma two_c : ((√2 : ℝ) : ℂ) ^ 2 = 2 := by norm_cast; /-> ⊢ √2 ^ 2 = 2 -/ simp

lemma HasInt.flp {i j : Fin N} (h : i ≠ j) {f : (Fin N → ℂ) → ℂ} {v : ℂ}
    (H : HasInt (fun z => f (flp i j z)) v) : HasInt f v := by
  have e : Function.Involutive (Dot.flp i j) := fun z => by
    --> z : Fin N → ℂ  ⊢ (Dot.flp i j) ((Dot.flp i j) z) = z
    ext k; simp [Dot.flp, put, h.symm]
    --> k : Fin N
    --> ⊢ (if k = i then ((z i + z j) / ↑√2 + (z i - z j) / ↑√2) / ↑√2 else if k = j then ((z i + z j) / ↑√2 - (z i - z j) / ↑√2) / ↑√2 else if k = i then (z i + z j) / ↑√2 else if k = j then (z i - z j) / ↑√2 else z k) = z k
    split_ifs <;> subst_vars <;> first | rfl | (field_simp; rw [two_c]; ring)
  have d : |LinearMap.det (Dot.flp i j)| = 1 := by
    have := congrArg LinearMap.det (LinearMap.ext e : Dot.flp i j ∘ₗ Dot.flp i j = .id)
    --> this : LinearMap.det (Dot.flp i j ∘ₗ Dot.flp i j) = LinearMap.det LinearMap.id
    rw [LinearMap.det_comp, LinearMap.det_id, mul_self_eq_one_iff] at this
    --> this : LinearMap.det (Dot.flp i j) = 1 ∨ LinearMap.det (Dot.flp i j) = -1
    rcases this with h | h <;> simp [h]
  have c := (Dot.flp i j).continuous_of_finiteDimensional.measurable
  --> c : Measurable ⇑(Dot.flp i j)
  have m : MeasurePreserving (Dot.flp i j) := ⟨c, by
    --> ⊢ Measure.map (⇑(Dot.flp i j)) volume = volume
    rw [Measure.map_linearMap_addHaar_eq_smul_addHaar _ (fun z => by simp [z] at d)]; /-> ⊢ ENNReal.ofReal |(LinearMap.det (Dot.flp i j))⁻¹| • volume = volume -/ simp [d]⟩
  have k := (MeasurableEquiv.ofInvolutive _ e c).measurableEmbedding
  --> k : MeasurableEmbedding ⇑(MeasurableEquiv.ofInvolutive (⇑(Dot.flp i j)) e c)
  exact ⟨(m.integrable_comp_emb k).1 H.1, (m.integral_comp k f).symm.trans H.2⟩

/-- Scatter electron `i` into orbital `c`, with `j` taking up the difference. -/
def mv (α : Idx N) (i j : Fin N) (c : ℕ) : Idx N := put α i j c (α i + α j - c)
abbrev Link (i j : Fin N) (α β : Idx N) : Prop :=
  α i + α j = β i + β j ∧ ∀ k, k ≠ i → k ≠ j → α k = β k

lemma elem_pair {i j : Fin N} (h : i ≠ j) (α β : Idx N) : Elem (fun z => 1 / ‖z i - z j‖) α β
    (if Link i j α β then coul (α i + α j) (α i) (β i) else 0) := by
  have h' := h.symm
  --> h' : j ≠ i
  have P (α : Idx N) z : Phi α (flp i j z) = ∑ m ∈ range (α i + α j + 1),
      rot (α i + α j) (α i) m * Phi (put α i j (α i + α j - m) m) z := by
    rw [Phi, prod_two h]
    --> ⊢ (orb (α i) ((flp i j) z i) * orb (α j) ((flp i j) z j) * ∏ k, if k = i then 1 else if k = j then 1 else orb (α k) ((flp i j) z k)) = …
    simp +contextual [flp, put, h', orb_rot, sum_mul]
    --> ⊢ (∑ i_1 ∈ range (α i + α j + 1), ↑(rot (α i + α j) (α i) i_1) * (orb (α i + α j - i_1) (z i) * orb i_1 (z j)) * ∏ x, if x = i then 1 else if x = j then 1 else orb (α x) (z x)) = …
    refine sum_congr rfl fun m _ => ?_
    --> m : ℕ;  x✝ : m ∈ range (α i + α j + 1)
    --> ⊢ (↑(rot (α i + α j) (α i) m) * (orb (α i + α j - m) (z i) * orb m (z j)) * …) = …
    symm; rw [Phi, prod_two h]; /-> ⊢ ↑(rot (α i + α j) (α i) m) * (orb (put α i j (α i + α j - m) m i) (z i) * orb (put α i j (α i + α j - m) m j) (z j) * ∏ k, if k = i then 1 else if k = j then 1 else orb (put α i j (α i + α j - m) m k) (z k)) = … * … -/ simp +contextual [put, h', mul_assoc]
  have G z : wt (flp i j z) = wt z := by
    rw [wt, prod_two h]; symm; rw [wt, prod_two h]
    --> ⊢ (gauss (z i) * gauss (z j) * ∏ k, if k = i then 1 else if k = j then 1 else gauss (z k)) = gauss ((flp i j) z i) * gauss ((flp i j) z j) * ∏ k, if k = i then 1 else if k = j then 1 else gauss ((flp i j) z k)
    congr 1
    --> ⊢ gauss (z i) * gauss (z j) = gauss ((flp i j) z i) * gauss ((flp i j) z j)
    · simp [flp, put, h', gauss, ← exp_add, div_pow]
      --> ⊢ -(2⁻¹ * ‖z i‖ ^ 2) + -(2⁻¹ * ‖z j‖ ^ 2) = -(2⁻¹ * (‖z i + z j‖ ^ 2 / 2)) + -(2⁻¹ * (‖z i - z j‖ ^ 2 / 2))
      linarith [parallelogram_law_with_norm ℝ (z i) (z j)]
    --> ⊢ (∏ k, if k = i then 1 else if k = j then 1 else gauss (z k)) = ∏ k, if k = i then 1 else if k = j then 1 else gauss ((flp i j) z k)
    · simp +contextual [flp, put]
  have D z : ‖flp i j z i - flp i j z j‖ = √2 * ‖z j‖ := by
    rw [show flp i j z i - flp i j z j = √2 * z j by
      simp [flp, put, h']; field_simp; rw [two_c]; /-> ⊢ z i + z j - (z i - z j) = z j * 2 -/ ring]
    --> ⊢ ‖↑√2 * z j‖ = √2 * ‖z j‖
    simp
  refine .flp h <| (HasInt.sum (range (α i + α j + 1)) fun m _ => .sum (range (β i + β j + 1)) fun n _ =>
    HasInt.mul (elem_pow (q := -1) (by norm_num) j (put α i j (α i + α j - m) m) (put β i j (β i + β j - n) n))
      (rot (α i + α j) (α i) m * rot (β i + β j) (β i) n / √2 : ℝ)).cg (fun z => ?_) ?_
  --> z : Fin N → ℂ
  --> ⊢ ∑ i_1 ∈ range (α i + α j + 1), ∑ i_2 ∈ range (β i + β j + 1), ↑(rot (α i + α j) (α i) i_1 * rot (β i + β j) (β i) i_2 / √2) * (↑((fun z => ‖z j‖ ^ (-1)) z) * (↑(wt z) * (Phi (put α i j (α i + α j - i_1) i_1) z * (starRingEnd ℂ) (Phi (put β i j (β i + β j - i_2) i_2) z)))) = ↑((fun z => 1 / ‖z i - z j‖) ((flp i j) z)) * (↑(wt ((flp i j) z)) * (Phi α ((flp i j) z) * (starRingEnd ℂ) (Phi β ((flp i j) z))))
  · simp only [P, G, D, map_sum]; rw [sum_mul_sum]; simp only [mul_sum]
    refine sum_congr rfl fun m _ => sum_congr rfl fun n _ => ?_
    --> m : ℕ;  x✝¹ : m ∈ range (α i + α j + 1);  n : ℕ;  x✝ : n ∈ range (β i + β j + 1)
    --> ⊢ ↑(rot (α i + α j) (α i) m * rot (β i + β j) (β i) n / √2) * (↑(‖z j‖ ^ (-1)) * (↑(wt z) * (Phi (put α i j (α i + α j - m) m) z * (starRingEnd ℂ) (Phi (put β i j (β i + β j - n) n) z)))) = ↑(1 / (√2 * ‖z j‖)) * (↑(wt z) * (↑(rot (α i + α j) (α i) m) * Phi (put α i j (α i + α j - m) m) z * (starRingEnd ℂ) (↑(rot (β i + β j) (β i) n) * Phi (put β i j (β i + β j - n) n) z)))
    simp [rpow_neg_one]; /-> ⊢ ↑(rot (α i + α j) (α i) m) * ↑(rot (β i + β j) (β i) n) / ↑√2 * ((↑‖z j‖)⁻¹ * …) = (↑‖z j‖)⁻¹ * (↑√2)⁻¹ * (↑(wt z) * (… * (↑(rot (β i + β j) (β i) n) * (starRingEnd ℂ) (Phi (put β i j (β i + β j - n) n) z)))) -/ ring
  --> ⊢ ∑ i_1 ∈ range (α i + α j + 1), ∑ i_2 ∈ range (β i + β j + 1), ↑(rot (α i + α j) (α i) i_1 * rot (β i + β j) (β i) i_2 / √2) * ↑(if put α i j (α i + α j - i_1) i_1 = put β i j (β i + β j - i_2) i_2 then mom (-1) (put α i j (α i + α j - i_1) i_1 j) else 0) = ↑…
  have E : ∀ m ∈ range (α i + α j + 1), ∀ n ∈ range (β i + β j + 1),
      put α i j (α i + α j - m) m = put β i j (β i + β j - n) n ↔ Link i j α β ∧ m = n := by
    intro m hm n hn
    --> m : ℕ;  hm : m ∈ range (α i + α j + 1);  n : ℕ;  hn : n ∈ range (β i + β j + 1)
    simp only [funext_iff, put, mem_range] at *
    --> hm : m < α i + α j + 1;  hn : n < β i + β j + 1
    --> ⊢ (∀ (x : Fin N), (if x = i then α i + α j - m else if x = j then m else α x) = if x = i then β i + β j - n else if x = j then n else β x) ↔ Link i j α β ∧ m = n
    refine ⟨fun e => ?_, by grind⟩
    --> e : ∀ (x : Fin N), (if x = i then α i + α j - m else if x = j then m else α x) = if x = i then β i + β j - n else if x = j then n else β x
    --> ⊢ Link i j α β ∧ m = n
    have := e i; have := e j
    --> this✝ : (if i = i then α i + α j - m else if i = j then m else α i) = if i = i then β i + β j - n else if i = j then n else β i
    --> this : (if j = i then α i + α j - m else if j = j then m else α j) = if j = i then β i + β j - n else if j = j then n else β j
    exact ⟨⟨by grind, fun k _ _ => by have := e k; grind⟩, by grind⟩
  norm_cast
  --> ⊢ (∑ x ∈ range (α i + α j + 1), ∑ x_1 ∈ range (β i + β j + 1), rot (α i + α j) (α i) x * rot (β i + β j) (β i) x_1 / √2 * if put α i j (α i + α j - x) x = put β i j (β i + β j - x_1) x_1 then mom (↑(Int.negSucc 0)) (put α i j (α i + α j - x) x j) else 0) = if Link i j α β then coul (α i + α j) (α i) (β i) else 0
  rw [sum_congr rfl fun m hm => sum_congr rfl fun n hn => by rw [if_congr (E m hm n hn) rfl rfl]]
  --> ⊢ (∑ m ∈ range (α i + α j + 1), ∑ n ∈ range (β i + β j + 1), rot (α i + α j) (α i) m * rot (β i + β j) (β i) n / √2 * if Link i j α β ∧ m = n then mom (↑(Int.negSucc 0)) (put α i j (α i + α j - m) m j) else 0) = …
  by_cases l : Link i j α β
  --> l : Link i j α β
  · simp only [eq_true l, true_and, if_true]; rw [← l.1]
    --> ⊢ (∑ x ∈ range (α i + α j + 1), ∑ x_1 ∈ range (α i + α j + 1), rot (α i + α j) (α i) x * rot (α i + α j) (β i) x_1 / √2 * if x = x_1 then mom (↑(Int.negSucc 0)) (put α i j (α i + α j - x) x j) else 0) = coul (α i + α j) (α i) (β i)
    refine sum_congr rfl fun m hm => ?_
    --> m : ℕ;  hm : m ∈ range (α i + α j + 1)
    --> ⊢ (∑ x ∈ range (α i + α j + 1), rot (α i + α j) (α i) m * rot (α i + α j) (β i) x / √2 * if m = x then mom (↑(Int.negSucc 0)) (put α i j (α i + α j - m) m j) else 0) = rot (α i + α j) (α i) m * rot (α i + α j) (β i) m * pseudo m
    simp only [mul_ite, mul_zero, sum_ite_eq, hm]
    --> ⊢ (if True then … / √2 * mom (↑(Int.negSucc 0)) (put α i j (α i + α j - m) m j) else 0) = rot (α i + α j) (α i) m * rot (α i + α j) (β i) m * pseudo m
    simp [put, h', mom_inv]; /-> ⊢ … * (√2 * pseudo m) = … -/ field_simp
  --> l : ¬Link i j α β
  · simp only [eq_false l]; /-> ⊢ (∑ x ∈ range (α i + α j + 1), ∑ x_1 ∈ range (β i + β j + 1), rot (α i + α j) (α i) x * rot (β i + β j) (β i) x_1 / √2 * if False ∧ x = x_1 then mom (↑(Int.negSucc 0)) (put α i j (α i + α j - x) x j) else 0) = if False then coul (α i + α j) (α i) (β i) else 0 -/ simp

end Dot
end

/-! ## The claim is equivalent to one inequality for each angular momentum -/
noncomputable section
namespace Dot
open Finset ComplexConjugate Real
variable {N L : ℕ} {i j : Fin N} {α β : Idx N} {ψ χ : Idx N → ℝ}

def sec (N L : ℕ) : Finset (Idx N) := Finset.Nat.antidiagonalTuple N L
lemma mem_sec : α ∈ sec N L ↔ ∑ i, α i = L := Finset.Nat.mem_antidiagonalTuple
def Anti (ψ : Idx N → ℝ) : Prop := ∀ α i j, i ≠ j → ψ (α ∘ Equiv.swap i j) = -ψ α
/-- The two-body operator `R`, acting on electrons `i` and `j`. -/
def op (R : ℕ → ℕ → ℕ → ℝ) (i j : Fin N) (ψ : Idx N → ℝ) (α : Idx N) : ℝ :=
  ∑ c ∈ range (α i + α j + 1), R (α i + α j) (α i) c * ψ (mv α i j c)
/-- Its sum over ordered pairs. -/
def ops (R : ℕ → ℕ → ℕ → ℝ) (ψ : Idx N → ℝ) (α : Idx N) : ℝ :=
  ∑ i, ∑ j, if i = j then 0 else op R i j ψ α
def dot (L : ℕ) (ψ χ : Idx N → ℝ) : ℝ := ∑ α ∈ sec N L, ψ α * χ α
lemma dot_nonneg : 0 ≤ dot L ψ ψ := sum_nonneg fun _ _ => mul_self_nonneg _
/-- The Coulomb energy at angular momentum `L` is at least `e`. -/
def Above (N L : ℕ) (e : ℝ) : Prop :=
  ∀ ψ : Idx N → ℝ, Anti ψ → e * dot L ψ ψ ≤ dot L ψ (ops coul ψ) / 2
lemma Above.mono {e f : ℝ} (h : Above N L e) (l : f ≤ e) : Above N L f := fun ψ a =>
  (mul_le_mul_of_nonneg_right l dot_nonneg).trans (h ψ a)

lemma sum_mv (h : i ≠ j) (f : ℕ → ℕ) (α : Idx N) (c : ℕ) :
    ∑ k, f (mv α i j c k) + f (α i) + f (α j) = ∑ k, f (α k) + f c + f (α i + α j - c) := by
  have s (g : Fin N → ℕ) : ∑ k, g k = g i + g j + ∑ k, if k = i then 0 else if k = j then 0 else g k :=
    prod_two (M := Multiplicative ℕ) h g
  rw [s, s fun k => f (α k)]; simp +contextual [mv, put, h.symm]; /-> ⊢ (f c + f (α i + α j - c) + ∑ x, if x = i then 0 else if x = j then 0 else f (α x)) + f (α i) + f (α j) = (f (α i) + f (α j) + ∑ x, if x = i then 0 else if x = j then 0 else f (α x)) + f c + f (α i + α j - c) -/ ring
@[simp] lemma mv_i {c} : mv α i j c i = c := by simp [mv, put]
lemma mv_j {c} (h : i ≠ j) : mv α i j c j = α i + α j - c := by simp [mv, put, h.symm]
lemma mv_K {c} (h : i ≠ j) (l : c ∈ range (α i + α j + 1)) : c + mv α i j c j = α i + α j := by
  rw [mv_j h]; /-> ⊢ c + (α i + α j - c) = α i + α j -/ grind
lemma mv_mv {c d} (h : i ≠ j) (l : c ∈ range (α i + α j + 1)) : mv (mv α i j c) i j d = mv α i j d := by
  ext k; simp only [mv, put]; /-> k : Fin N  ⊢ (if k = i then d else if k = j then ((if True then c else if i = j then α i + α j - c else α i) + if j = i then c else if True then α i + α j - c else α j) - d else if k = i then c else if k = j then α i + α j - c else α k) = if k = i then d else if k = j then α i + α j - d else α k -/ grind
@[simp] lemma mv_self : mv α i j (α i) = α := by ext k; simp only [mv, put]; /-> k : Fin N  ⊢ (if k = i then α i else if k = j then α i + α j - α i else α k) = α k -/ grind
lemma mv_mem {c} (h : i ≠ j) (l : c ∈ range (α i + α j + 1)) (m : α ∈ sec N L) : mv α i j c ∈ sec N L := by
  have := sum_mv h (fun x => x) α c
  --> this : ∑ k, mv α i j c k + α i + α j = ∑ k, α k + c + (α i + α j - c)
  simp only [mem_sec, mem_range] at *; /-> l : c < α i + α j + 1;  m : ∑ i, α i = L  ⊢ ∑ i_1, mv α i j c i_1 = L -/ omega

lemma sum_link (h : i ≠ j) {S : Finset (Idx N)} (hS : sec N L ⊆ S) (m : α ∈ sec N L) (f : Idx N → ℝ) :
    ∑ β ∈ S, (if Link i j α β then f β else 0) = ∑ c ∈ range (α i + α j + 1), f (mv α i j c) := by
  rw [← sum_filter]; symm
  --> ⊢ ∑ c ∈ range (α i + α j + 1), f (mv α i j c) = ∑ a ∈ S with Link i j α a, f a
  refine sum_nbij' (mv α i j) (· i) (fun c l => ?_) (by simp; omega) (by simp) (fun β l => ?_) (by simp)
  --> c : ℕ;  l : c ∈ range (α i + α j + 1)  ⊢ mv α i j c ∈ {a ∈ S | Link i j α a}
  · exact mem_filter.2 ⟨hS (mv_mem h l m), by rw [mv_i, mv_K h l], by simp +contextual [mv, put]⟩
  --> β : Idx N;  l : β ∈ {a ∈ S | Link i j α a}  ⊢ mv α i j (β i) = β
  · have := (mem_filter.1 l).2
    --> this : Link i j α β
    ext k; simp only [mv, put]; /-> k : Fin N  ⊢ (if k = i then β i else if k = j then α i + α j - β i else α k) = β k -/ grind

lemma sum_flip (h : i ≠ j) (f : Idx N → Idx N → ℝ) :
    ∑ α ∈ sec N L, ∑ c ∈ range (α i + α j + 1), f α (mv α i j c) =
      ∑ α ∈ sec N L, ∑ c ∈ range (α i + α j + 1), f (mv α i j c) α := by
  rw [← sum_congr rfl fun α m => sum_link h subset_rfl m (f α),
    ← sum_congr rfl fun α m => sum_link h subset_rfl m (f · α), sum_comm]
  --> ⊢ (∑ y ∈ sec N L, ∑ x ∈ sec N L, if Link i j x y then f x y else 0) = ∑ α ∈ sec N L, ∑ β ∈ sec N L, if Link i j α β then f β α else 0
  exact sum_congr rfl fun α _ => sum_congr rfl fun β _ => if_congr (by simp only [Link, eq_comm]) rfl rfl

lemma dot_ops (R) : dot L χ (ops R ψ) = ∑ i, ∑ j, if i = j then 0 else dot L χ (op R i j ψ) := by
  simp only [dot, ops, mul_sum]; rw [sum_comm]
  --> ⊢ (∑ y, ∑ x ∈ sec N L, ∑ i, χ x * if y = i then 0 else op R y i ψ x) = ∑ i, ∑ j, if i = j then 0 else ∑ α ∈ sec N L, χ α * op R i j ψ α
  refine sum_congr rfl fun i _ => ?_
  --> i : Fin N;  x✝ : i ∈ univ  ⊢ (∑ x ∈ sec N L, ∑ i_1, χ x * if i = i_1 then 0 else op R i i_1 ψ x) = …
  rw [sum_comm]; /-> ⊢ (∑ y, ∑ x ∈ sec N L, χ x * if i = y then 0 else op R i y ψ x) = … -/ simp

lemma ops_symm : dot L χ (ops coul ψ) = dot L ψ (ops coul χ) := by
  rw [dot_ops, dot_ops]
  --> ⊢ (∑ i, ∑ j, if i = j then 0 else dot L χ (op coul i j ψ)) = ∑ i, ∑ j, if i = j then 0 else dot L ψ (op coul i j χ)
  refine sum_congr rfl fun i _ => sum_congr rfl fun j _ => ite_congr rfl (fun _ => rfl) fun h => ?_
  --> i : Fin N;  x✝¹ : i ∈ univ;  j : Fin N;  x✝ : j ∈ univ;  h : ¬i = j
  --> ⊢ dot L χ (op coul i j ψ) = dot L ψ (op coul i j χ)
  have := sum_flip (L := L) h fun α β => χ α * (coul (α i + α j) (α i) (β i) * ψ β)
  --> this : ∑ α ∈ sec N L, ∑ c ∈ range (α i + α j + 1), χ α * (coul (α i + α j) (α i) (mv α i j c i) * ψ (mv α i j c)) = ∑ α ∈ sec N L, ∑ c ∈ range (α i + α j + 1), χ (mv α i j c) * (coul (mv α i j c i + mv α i j c j) (mv α i j c i) (α i) * ψ α)
  simp only [dot, op, mul_sum, mv_i] at *
  --> this : ∑ x ∈ sec N L, ∑ x_1 ∈ range (x i + x j + 1), χ x * (coul (x i + x j) (x i) x_1 * ψ (mv x i j x_1)) = ∑ x ∈ sec N L, ∑ x_1 ∈ range (x i + x j + 1), χ (mv x i j x_1) * (coul (x_1 + mv x i j x_1 j) x_1 (x i) * ψ x)
  --> ⊢ ∑ α ∈ sec N L, ∑ i_1 ∈ range (α i + α j + 1), χ α * (coul (α i + α j) (α i) i_1 * ψ (mv α i j i_1)) = ∑ α ∈ sec N L, ∑ i_1 ∈ range (α i + α j + 1), ψ α * (coul (α i + α j) (α i) i_1 * χ (mv α i j i_1))
  refine this.trans (sum_congr rfl fun α _ => sum_congr rfl fun c l => ?_)
  --> α : Idx N;  x✝ : α ∈ sec N L;  c : ℕ;  l : c ∈ range (α i + α j + 1)
  --> ⊢ χ (mv α i j c) * (coul (c + mv α i j c j) c (α i) * ψ α) = ψ α * (coul (α i + α j) (α i) c * χ (mv α i j c))
  rw [mv_K h l]; simp only [coul, mul_comm (rot _ c _)]; /-> ⊢ χ (mv α i j c) * ((∑ x ∈ range (α i + α j + 1), rot (α i + α j) (α i) x * rot (α i + α j) c x * pseudo x) * ψ α) = ψ α * ((∑ m ∈ range (α i + α j + 1), rot (α i + α j) (α i) m * rot (α i + α j) c m * pseudo m) * χ (mv α i j c)) -/ ring

def kernel (α β : Idx N) : ℝ :=
  (∑ i, ∑ j, if i = j then 0 else if Link i j α β then coul (α i + α j) (α i) (β i) else 0) / 2 +
    if α = β then confinement * ((∑ i, α i : ℕ) + N) else 0

lemma elem_potential (α β : Idx N) : Elem potential α β (kernel α β) := by
  have p (i j : Fin N) : Elem (fun z => 1 / ‖z i - z j‖) α β
      (if i = j then 0 else if Link i j α β then coul (α i + α j) (α i) (β i) else 0) := by
    by_cases h : i = j
    --> h : i = j
    · simp [h, Elem, HasInt]
    --> h : ¬i = j
    · rw [if_neg h]; /-> ⊢ Elem (fun z => 1 / ‖z i - z j‖) α β (if Link i j α β then coul (α i + α j) (α i) (β i) else 0) -/ exact elem_pair h α β
  have s (z : Fin N → ℂ) : ∑ i, ∑ j ∈ Iio i, 1 / ‖z i - z j‖ = (∑ i, ∑ j, 1 / ‖z i - z j‖) / 2 := by
    simp only [← filter_gt_eq_Iio, sum_filter]
    --> ⊢ (∑ x, ∑ a, if a < x then 1 / ‖z x - z a‖ else 0) = (∑ i, ∑ j, 1 / ‖z i - z j‖) / 2
    rw [eq_div_iff two_ne_zero, mul_two]; nth_rw 1 [sum_comm]
    --> ⊢ ((∑ y, ∑ x, if y < x then 1 / ‖z x - z y‖ else 0) + ∑ x, …) = ∑ i, ∑ j, 1 / ‖z i - z j‖
    simp only [← sum_add_distrib]
    --> ⊢ ∑ x, ∑ x_1, ((if x < x_1 then 1 / ‖z x_1 - z x‖ else 0) + if x_1 < x then 1 / ‖z x - z x_1‖ else 0) = ∑ i, ∑ j, 1 / ‖z i - z j‖
    refine sum_congr rfl fun i _ => sum_congr rfl fun j _ => ?_
    --> i : Fin N;  x✝¹ : i ∈ univ;  j : Fin N;  x✝ : j ∈ univ
    --> ⊢ ((if i < j then 1 / ‖z j - z i‖ else 0) + if j < i then 1 / ‖z i - z j‖ else 0) = 1 / ‖z i - z j‖
    rcases lt_trichotomy i j with h | h | h
    --> h : i < j
    · simp [h, h.not_gt, norm_sub_rev]
    --> h : i = j
    · simp [h]
    --> h : j < i
    · simp [h, h.not_gt]
  refine (((HasInt.sum univ fun i _ => .sum univ fun j _ => p i j).mul (1 / 2)).add
    ((HasInt.sum univ fun i _ => elem_pow (q := 2) (by norm_num) i α β).mul (confinement / 2))).cg
    (fun z => ?_) ?_
  --> z : Fin N → ℂ
  --> ⊢ 1 / 2 * ∑ i, ∑ i_1, ↑((fun z => 1 / ‖z i - z i_1‖) z) * (↑(wt z) * (Phi α z * (starRingEnd ℂ) (Phi β z))) + ↑confinement / 2 * ∑ i, ↑((fun z => ‖z i‖ ^ 2) z) * (↑(wt z) * (Phi α z * (starRingEnd ℂ) (Phi β z))) = ↑(potential z) * (↑(wt z) * (Phi α z * (starRingEnd ℂ) (Phi β z)))
  · simp only [potential, sum_add_distrib, s, ← sum_mul, ← sum_div, ← mul_sum, rpow_two]; push_cast; /-> ⊢ 1 / 2 * ((∑ x, ∑ x_1, 1 / ↑‖z x - z x_1‖) * …) + ↑confinement / 2 * ((∑ x, ↑‖z x‖ ^ 2) * …) = ((∑ x, ∑ x_1, 1 / ↑‖z x - z x_1‖) / 2 + (↑confinement * ∑ x, ↑‖z x‖ ^ 2) / 2) * … -/ ring
  --> ⊢ 1 / 2 * ∑ i, ∑ i_1, ↑(if i = i_1 then 0 else if Link i i_1 α β then coul (α i + α i_1) (α i) (β i) else 0) + ↑confinement / 2 * ∑ i, ↑(if α = β then mom 2 (α i) else 0) = ↑(kernel α β)
  · unfold kernel; push_cast; congr 1; /-> ⊢ … = (∑ i, ∑ i_1, ↑(if i = i_1 then 0 else if Link i i_1 α β then coul (α i + α i_1) (α i) (β i) else 0)) / 2 -/ · ring
    --> ⊢ … = ↑(if α = β then confinement * (∑ x, ↑(α x) + ↑N) else 0)
    split_ifs <;> simp [mom_two, ← mul_sum, sum_add_distrib]; /-> h✝ : α = β  ⊢ ↑confinement / 2 * (2 * (∑ x, ↑(α x) + ↑N)) = ↑confinement * (∑ x, ↑(α x) + ↑N) -/ ring

section
variable {p : MvPolynomial (Fin N) ℂ} {c : Idx N → ℂ}
lemma expand {S : Finset (Idx N)} (e : ∀ z, p.eval z = ∑ α ∈ S, c α * Phi α z)
    {F} {k : Idx N → Idx N → ℝ} (h : ∀ α β, Elem F α β (k α β)) : ∫ z, F z * density p z =
      ∑ α ∈ S, (c α).re * ∑ β ∈ S, k α β * (c β).re + ∑ α ∈ S, (c α).im * ∑ β ∈ S, k α β * (c β).im := by
  have := (HasInt.sum S fun α _ => .sum S fun β _ => HasInt.mul (h α β) (c α * conj (c β))).cg
    (g := fun z => (F z * density p z : ℝ)) (fun z => by
      --> z : Fin N → ℂ
      --> ⊢ ∑ i ∈ S, ∑ i_1 ∈ S, c i * (starRingEnd ℂ) (c i_1) * (↑(F z) * (↑(wt z) * (Phi i z * (starRingEnd ℂ) (Phi i_1 z)))) = ↑(F z * density p z)
      have : rexp (-(∑ i, ‖z i‖ ^ 2) / 2) = wt z := by
        simp only [wt, gauss, ← exp_sum, ← mul_sum]; congr 1; /-> ⊢ (-∑ i, ‖z i‖ ^ 2) / 2 = -(1 / 2) * ∑ i, ‖z i‖ ^ 2 -/ ring
      rw [density, this]; push_cast
      --> ⊢ … = ↑(F z) * (↑‖(MvPolynomial.eval z) p‖ ^ 2 * ↑(wt z))
      rw [← Complex.mul_conj', e, map_sum, sum_mul_sum]; simp only [mul_sum, sum_mul, map_mul]
      --> ⊢ … = ∑ x ∈ S, ∑ i ∈ S, ↑(F z) * (c x * Phi x z * ((starRingEnd ℂ) (c i) * (starRingEnd ℂ) (Phi i z)) * ↑(wt z))
      exact sum_congr rfl fun α _ => sum_congr rfl fun β _ => by ring) rfl
  --> this : HasInt (fun z => ↑(F z * density p z)) (∑ i ∈ S, ∑ i_1 ∈ S, c i * (starRingEnd ℂ) (c i_1) * ↑(k i i_1))
  have := congrArg Complex.re this.2
  --> this : (∫ (x : Fin N → ℂ), (fun z => ↑(F z * density p z)) x).re = ….re
  rw [integral_complex_ofReal, Complex.ofReal_re] at this
  --> this : ∫ (x : Fin N → ℂ), F x * density p x = (∑ i ∈ S, ∑ i_1 ∈ S, c i * (starRingEnd ℂ) (c i_1) * ↑(k i i_1)).re
  simp only [this, Complex.re_sum, mul_sum, ← sum_add_distrib]
  --> ⊢ ∑ x ∈ S, ∑ i ∈ S, (c x * (starRingEnd ℂ) (c i) * ↑(k x i)).re = ∑ x ∈ S, ∑ x_1 ∈ S, ((c x).re * (k x x_1 * (c x_1).re) + (c x).im * (k x x_1 * (c x_1).im))
  exact sum_congr rfl fun α _ => sum_congr rfl fun β _ => by simp; /-> α : Idx N;  x✝¹ : α ∈ S;  β : Idx N;  x✝ : β ∈ S  ⊢ ((c α).re * (c β).re + (c α).im * (c β).im) * k α β = (c α).re * (k α β * (c β).re) + (c α).im * (k α β * (c β).im) -/ ring

def excess (b : ℝ) (L : ℕ) (ψ : Idx N → ℝ) : ℝ :=
  dot L ψ (ops coul ψ) / 2 - (b - confinement * (L + N)) * dot L ψ ψ

lemma energy {T : Finset ℕ} (e : ∀ z, p.eval z = ∑ α ∈ T.biUnion (sec N), c α * Phi α z) (b : ℝ) :
    (∫ z, potential z * density p z) - b * ∫ z, density p z =
      ∑ L ∈ T, excess b L (fun α => (c α).re) + ∑ L ∈ T, excess b L (fun α => (c α).im) := by
  have n := expand e (F := fun _ => 1) (k := fun α β => if α = β then 1 else 0) fun α β => by
    --> α β : Idx N  ⊢ Elem (fun x => 1) α β (if α = β then 1 else 0)
    cases N with
    --> p : MvPolynomial (Fin 0) ℂ;  c : Idx 0 → ℂ
    --> e : ∀ (z : Fin 0 → ℂ), (MvPolynomial.eval z) p = ∑ α ∈ T.biUnion (sec 0), c α * Phi α z;  α β : Idx 0
    | zero => simp [Elem, HasInt, Phi, wt, Subsingleton.elim α β, volume_pi, Measure.real]
    --> n : ℕ;  p : MvPolynomial (Fin (n + 1)) ℂ;  c : Idx (n + 1) → ℂ
    --> e : ∀ (z : Fin (n + 1) → ℂ), (MvPolynomial.eval z) p = ∑ α ∈ T.biUnion (sec (n + 1)), c α * Phi α z
    --> α β : Idx (n + 1)
    | succ n => simpa [mom_zero] using elem_pow (q := 0) (by norm_num) 0 α β
  --> n : ∫ (z : Fin N → ℂ), 1 * density p z = ∑ α ∈ T.biUnion (sec N), (c α).re * ∑ β ∈ T.biUnion (sec N), (if α = β then 1 else 0) * (c β).re + ∑ α ∈ T.biUnion (sec N), (c α).im * ∑ β ∈ T.biUnion (sec N), (if α = β then 1 else 0) * (c β).im
  set S := T.biUnion (sec N)
  have k (ψ : Idx N → ℝ) : ∑ L ∈ T, excess b L ψ = ∑ α ∈ S, ψ α * ∑ β ∈ S, kernel α β * ψ β -
      b * ∑ α ∈ S, ψ α * ∑ β ∈ S, (if α = β then 1 else 0) * ψ β := by
    rw [mul_sum, ← sum_sub_distrib, sum_biUnion fun _ _ _ _ h =>
      disjoint_left.2 fun _ x y => h ((mem_sec.1 x).symm.trans (mem_sec.1 y))]
    --> ⊢ ∑ L ∈ T, excess b L ψ = ∑ x ∈ T, ∑ i ∈ sec N x, (ψ i * ∑ β ∈ S, kernel i β * ψ β - b * (ψ i * ∑ β ∈ S, (if i = β then 1 else 0) * ψ β))
    refine sum_congr rfl fun L hL => ?_
    --> L : ℕ;  hL : L ∈ T  ⊢ excess b L ψ = ∑ i ∈ sec N L, …
    have s : sec N L ⊆ S := subset_biUnion_of_mem _ hL
    rw [excess, dot, dot, sum_div, mul_sum, ← sum_sub_distrib]
    --> ⊢ ∑ x ∈ sec N L, (ψ x * ops coul ψ x / 2 - (b - confinement * (↑L + ↑N)) * (ψ x * ψ x)) = …
    refine sum_congr rfl fun α m => ?_
    --> α : Idx N;  m : α ∈ sec N L
    --> ⊢ ψ α * ops coul ψ α / 2 - (b - confinement * (↑L + ↑N)) * (ψ α * ψ α) = ψ α * ∑ β ∈ S, kernel α β * ψ β - b * (ψ α * ∑ β ∈ S, (if α = β then 1 else 0) * ψ β)
    have : ops coul ψ α = ∑ β ∈ S, (∑ i, ∑ j, if i = j then 0 else
        if Link i j α β then coul (α i + α j) (α i) (β i) else 0) * ψ β := by
      simp only [sum_mul]; rw [sum_comm]; refine sum_congr rfl fun i _ => ?_
      --> i : Fin N;  x✝ : i ∈ univ
      --> ⊢ (∑ j, if i = j then 0 else op coul i j ψ α) = ∑ x ∈ S, ∑ i_1, (if i = i_1 then 0 else if Link i i_1 α x then coul (α i + α i_1) (α i) (x i) else 0) * ψ x
      rw [sum_comm]; refine sum_congr rfl fun j _ => ?_
      --> j : Fin N;  x✝ : j ∈ univ
      --> ⊢ (if i = j then 0 else op coul i j ψ α) = ∑ x ∈ S, (if i = j then 0 else if Link i j α x then coul (α i + α j) (α i) (x i) else 0) * ψ x
      split_ifs with h; /-> h : i = j  ⊢ 0 = ∑ x ∈ S, 0 * ψ x -/ · simp
      --> h : ¬i = j
      --> ⊢ op coul i j ψ α = ∑ x ∈ S, (if Link i j α x then coul (α i + α j) (α i) (x i) else 0) * ψ x
      simp only [ite_mul, zero_mul, sum_link h s m, mv_i, op]
    simp only [kernel, add_mul, sum_add_distrib, div_mul_eq_mul_div, ← sum_div, ← this, mem_sec.1 m]
    --> ⊢ … = ψ α * (ops coul ψ α / 2 + ∑ x ∈ S, (if α = x then confinement * (↑L + ↑N) else 0) * ψ x) - …
    simp [s m]; /-> ⊢ … = ψ α * (ops coul ψ α / 2 + confinement * (↑L + ↑N) * ψ α) - b * (ψ α * ψ α) -/ ring
  simp only [one_mul] at n
  --> n : ∫ (z : Fin N → ℂ), density p z = …
  rw [n, expand e elem_potential, k, k]; ring
end

lemma eval_mono (α : Idx N) (a : ℂ) (z) :
    (MvPolynomial.monomial (Finsupp.equivFunOnFinite.symm α) a).eval z = a * (∏ i, (nr (α i) : ℂ)) * Phi α z := by
  simp [MvPolynomial.eval_monomial, Phi, orb, mul_assoc, ← prod_mul_distrib, -prod_div_distrib,
    mul_div_cancel₀, (nr_pos _).ne']

theorem claim_iff (b : ℝ) : Claim b ↔ ∀ L : ℕ, Above electrons L (b - confinement * (L + electrons)) := by
  unfold Claim; generalize electrons = N
  --> N : ℕ
  --> ⊢ (∀ (p : MvPolynomial (Fin N) ℂ), (∀ (i j : Fin N), i ≠ j → (MvPolynomial.rename ⇑(Equiv.swap i j)) p = -p) → b * ∫ (z : Fin N → ℂ), density p z ≤ ∫ (z : Fin N → ℂ), potential z * density p z) ↔ ∀ (L : ℕ), Above N L (b - confinement * (↑L + ↑N))
  let E := (Finsupp.equivFunOnFinite (α := Fin N) (M := ℕ)).symm
  have R (p : MvPolynomial (Fin N) ℂ) (i j : Fin N) (α : Idx N) :
      (p.rename (Equiv.swap i j)).coeff (E α) = p.coeff (E (α ∘ Equiv.swap i j)) := by
    rw [← MvPolynomial.coeff_rename_mapDomain _ (Equiv.swap i j).injective p]
    --> ⊢ … = MvPolynomial.coeff (Finsupp.mapDomain (⇑(Equiv.swap i j)) (E (α ∘ ⇑(Equiv.swap i j)))) ((MvPolynomial.rename ⇑(Equiv.swap i j)) p)
    congr 1; ext k; /-> k : Fin N  ⊢ (E α) k = (Finsupp.mapDomain (⇑(Equiv.swap i j)) (E (α ∘ ⇑(Equiv.swap i j)))) k -/ simp [E]
  constructor
  --> ⊢ (∀ (p : MvPolynomial (Fin N) ℂ), (∀ (i j : Fin N), i ≠ j → (MvPolynomial.rename ⇑(Equiv.swap i j)) p = -p) → b * ∫ (z : Fin N → ℂ), density p z ≤ ∫ (z : Fin N → ℂ), potential z * density p z) → ∀ (L : ℕ), Above N L (b - confinement * (↑L + ↑N))
  · intro H L ψ a
    --> H : ∀ (p : MvPolynomial (Fin N) ℂ), (∀ (i j : Fin N), i ≠ j → (MvPolynomial.rename ⇑(Equiv.swap i j)) p = -p) → b * ∫ (z : Fin N → ℂ), density p z ≤ ∫ (z : Fin N → ℂ), potential z * density p z
    --> L : ℕ;  ψ : Idx N → ℝ;  a : Anti ψ
    --> ⊢ (b - confinement * (↑L + ↑N)) * dot L ψ ψ ≤ dot L ψ (ops coul ψ) / 2
    let p := ∑ α ∈ sec N L, MvPolynomial.monomial (E α) (ψ α / ∏ i, (nr (α i) : ℂ))
    have e := energy (p := p) (T := {L}) (c := fun α => ψ α) (fun z => by
      --> z : Fin N → ℂ  ⊢ (MvPolynomial.eval z) p = ∑ α ∈ {L}.biUnion (sec N), ↑(ψ α) * Phi α z
      simp [p, E, eval_mono, prod_eq_zero_iff, (nr_pos _).ne']) b
    --> e : (∫ (z : Fin N → ℂ), potential z * density p z) - b * ∫ (z : Fin N → ℂ), density p z = (∑ L ∈ {L}, excess b L fun α => (↑(ψ α)).re) + ∑ L ∈ {L}, excess b L fun α => (↑(ψ α)).im
    have := H p fun i j h => by
      --> i j : Fin N;  h : i ≠ j  ⊢ (MvPolynomial.rename ⇑(Equiv.swap i j)) p = -p
      ext d; obtain ⟨α, rfl⟩ := E.surjective d
      --> α : Fin N → ℕ
      --> ⊢ MvPolynomial.coeff (E α) ((MvPolynomial.rename ⇑(Equiv.swap i j)) p) = MvPolynomial.coeff (E α) (-p)
      rw [R]
      --> ⊢ MvPolynomial.coeff (E (α ∘ ⇑(Equiv.swap i j))) p = MvPolynomial.coeff (E α) (-p)
      simp [p, MvPolynomial.coeff_sum, mem_sec, Equiv.sum_comp, a α i j h,
        Equiv.prod_comp (Equiv.swap i j) fun k => (nr (α k) : ℂ), neg_ite, neg_div]
    --> this : b * ∫ (z : Fin N → ℂ), density p z ≤ ∫ (z : Fin N → ℂ), potential z * density p z
    rw [← sub_nonneg, e] at this
    --> this : 0 ≤ (∑ L ∈ {L}, excess b L fun α => (↑(ψ α)).re) + ∑ L ∈ {L}, excess b L fun α => (↑(ψ α)).im
    simpa [excess, dot] using this
  --> ⊢ (∀ (L : ℕ), …) → ∀ (p : MvPolynomial (Fin N) ℂ), (∀ (i j : Fin N), i ≠ j → (MvPolynomial.rename ⇑(Equiv.swap i j)) p = -p) → b * ∫ (z : Fin N → ℂ), density p z ≤ ∫ (z : Fin N → ℂ), potential z * density p z
  · intro H p a
    --> H : ∀ (L : ℕ), Above N L (b - confinement * (↑L + ↑N));  p : MvPolynomial (Fin N) ℂ
    --> a : ∀ (i j : Fin N), i ≠ j → (MvPolynomial.rename ⇑(Equiv.swap i j)) p = -p
    let c (α : Idx N) := p.coeff (E α) * ∏ i, (nr (α i) : ℂ)
    have A α i j (h : i ≠ j) : c (α ∘ Equiv.swap i j) = -c α := by
      simp [c, ← R, a i j h, Equiv.prod_comp (Equiv.swap i j) fun k => (nr (α k) : ℂ)]
    rw [← sub_nonneg, energy (T := p.support.image fun d => ∑ i, d i) (c := c) fun z => ?_]
    --> ⊢ 0 ≤ (∑ L ∈ image (fun d => ∑ i, d i) p.support, excess b L fun α => (c α).re) + ∑ L ∈ image (fun d => ∑ i, d i) p.support, excess b L fun α => (c α).im
    · refine add_nonneg ?_ ?_ <;>
        exact sum_nonneg fun L _ => sub_nonneg.2 (H L _ fun α i j h => by simp [A α i j h])
    --> z : Fin N → ℂ
    --> ⊢ (MvPolynomial.eval z) p = ∑ α ∈ (image (fun d => ∑ i, d i) p.support).biUnion (sec N), c α * Phi α z
    simp only [c, ← eval_mono, ← map_sum]; congr 1
    --> ⊢ p = ∑ x ∈ …, (MvPolynomial.monomial (Finsupp.equivFunOnFinite.symm x)) (MvPolynomial.coeff (E x) p)
    ext d; obtain ⟨α, rfl⟩ := E.surjective d
    --> α : Fin N → ℕ  ⊢ MvPolynomial.coeff (E α) p = MvPolynomial.coeff (E α) (∑ x ∈ …, …)
    simp only [MvPolynomial.coeff_sum, MvPolynomial.coeff_monomial, E, EmbeddingLike.apply_eq_iff_eq, sum_ite_eq']
    --> ⊢ MvPolynomial.coeff (Finsupp.equivFunOnFinite.symm α) p = if α ∈ … then MvPolynomial.coeff (Finsupp.equivFunOnFinite.symm α) p else 0
    split_ifs with h; /-> h : α ∈ (image (fun d => ∑ i, d i) p.support).biUnion (sec N)  ⊢ MvPolynomial.coeff (Finsupp.equivFunOnFinite.symm α) p = MvPolynomial.coeff (Finsupp.equivFunOnFinite.symm α) p -/ · rfl
    --> h : α ∉ (image (fun d => ∑ i, d i) p.support).biUnion (sec N)
    --> ⊢ MvPolynomial.coeff (Finsupp.equivFunOnFinite.symm α) p = 0
    by_contra n
    --> n : ¬MvPolynomial.coeff (Finsupp.equivFunOnFinite.symm α) p = 0  ⊢ False
    exact h (mem_biUnion.2 ⟨_, mem_image_of_mem _ (MvPolynomial.mem_support_iff.2 n), mem_sec.2 rfl⟩)

end Dot
end

/-! ## Sums of squares: the P and G conditions on the two-body density matrix -/
noncomputable section
namespace Dot
open Finset
variable {N L : ℕ} {i j : Fin N} {ψ : Idx N → ℝ}

/-- `R` is nonnegative on antisymmetric pairs of angular momentum `K`. -/
def PosAnti (K : ℕ) (R : ℕ → ℕ → ℝ) : Prop := ∀ x : ℕ → ℝ, (∀ a ≤ K, x (K - a) = -x a) →
  0 ≤ ∑ a ∈ range (K + 1), x a * ∑ c ∈ range (K + 1), x c * R a c

lemma ops_nonneg {R} (H : ∀ K ≤ L, PosAnti K (R K)) (A : Anti ψ) : 0 ≤ dot L ψ (ops R ψ) := by
  rw [dot_ops]
  --> ⊢ 0 ≤ ∑ i, ∑ j, if i = j then 0 else dot L ψ (op R i j ψ)
  refine sum_nonneg fun i _ => sum_nonneg fun j _ => ?_
  --> i : Fin N;  x✝¹ : i ∈ univ;  j : Fin N;  x✝ : j ∈ univ
  --> ⊢ 0 ≤ if i = j then 0 else dot L ψ (op R i j ψ)
  split_ifs with h; /-> h : i = j  ⊢ 0 ≤ 0 -/ · rfl
  --> h : ¬i = j  ⊢ 0 ≤ dot L ψ (op R i j ψ)
  have := sum_flip (L := L) h fun α _ => ψ α * op R i j ψ α / (α i + α j + 1 : ℕ)
  --> this : ∑ α ∈ sec N L, ∑ c ∈ range (α i + α j + 1), ψ α * op R i j ψ α / ↑(α i + α j + 1) = ∑ α ∈ sec N L, ∑ c ∈ range (α i + α j + 1), ψ (mv α i j c) * op R i j ψ (mv α i j c) / ↑(mv α i j c i + mv α i j c j + 1)
  simp only [sum_const, card_range, nsmul_eq_mul, mul_div_cancel₀ _ (Nat.cast_ne_zero (R := ℝ).2 (Nat.succ_ne_zero _))] at this
  --> this : ∑ x ∈ sec N L, ψ x * op R i j ψ x = …
  rw [dot, this]
  --> ⊢ 0 ≤ ∑ α ∈ sec N L, ∑ c ∈ range (α i + α j + 1), ψ (mv α i j c) * op R i j ψ (mv α i j c) / ↑(mv α i j c i + mv α i j c j + 1)
  refine sum_nonneg fun α m => ?_
  --> α : Idx N;  m : α ∈ sec N L
  --> ⊢ 0 ≤ ∑ c ∈ range (α i + α j + 1), ψ (mv α i j c) * op R i j ψ (mv α i j c) / ↑(mv α i j c i + mv α i j c j + 1)
  have K : α i + α j ≤ L := mem_sec.1 m ▸ add_le_sum (fun _ _ => Nat.zero_le _) (mem_univ _) (mem_univ _) h
  have := H _ K (fun c => ψ (mv α i j c)) fun a l => by
    --> a : ℕ;  l : a ≤ α i + α j  ⊢ ψ (mv α i j (α i + α j - a)) = -ψ (mv α i j a)
    rw [← A _ i j h]; congr 1; ext k; simp only [mv, put, Function.comp, Equiv.swap_apply_def]; /-> k : Fin N  ⊢ (if k = i then α i + α j - a else if k = j then α i + α j - (α i + α j - a) else α k) = if (if k = i then j else if k = j then i else k) = i then a else if (if k = i then j else if k = j then i else k) = j then α i + α j - a else α (if k = i then j else if k = j then i else k) -/ grind
  --> this : 0 ≤ ∑ a ∈ range (α i + α j + 1), ψ (mv α i j a) * ∑ c ∈ range (α i + α j + 1), ψ (mv α i j c) * R (α i + α j) a c
  refine (div_nonneg this (α i + α j + 1).cast_nonneg).trans_eq ?_
  --> ⊢ (∑ a ∈ range (α i + α j + 1), ψ (mv α i j a) * ∑ c ∈ range (α i + α j + 1), ψ (mv α i j c) * R (α i + α j) a c) / ↑(α i + α j + 1) = …
  rw [sum_div]; refine sum_congr rfl fun c l => ?_
  --> c : ℕ;  l : c ∈ range (α i + α j + 1)
  --> ⊢ (ψ (mv α i j c) * ∑ c_1 ∈ range (α i + α j + 1), ψ (mv α i j c_1) * R (α i + α j) c c_1) / ↑(α i + α j + 1) = …
  simp only [op, mv_i, mv_K h l, mv_mv h l, mul_comm (R _ _ _)]

lemma delta_nonneg {ι κ : Type} [DecidableEq κ] (s : Finset ι) (f : ι → κ) (x : ι → ℝ) :
    0 ≤ ∑ a ∈ s, ∑ b ∈ s, if f a = f b then x a * x b else 0 := by
  have := sum_nonneg fun (k : κ) (_ : k ∈ s.image f) => mul_self_nonneg (∑ a ∈ s, if f a = k then x a else 0)
  --> this : 0 ≤ ∑ i ∈ image f s, (∑ a ∈ s, if f a = i then x a else 0) * ∑ a ∈ s, if f a = i then x a else 0
  refine this.trans_eq ?_
  --> ⊢ (∑ i ∈ image f s, (∑ a ∈ s, if f a = i then x a else 0) * ∑ a ∈ s, if f a = i then x a else 0) = …
  simp only [sum_mul_sum]; rw [sum_comm]; refine sum_congr rfl fun a ha => ?_
  --> a : ι;  ha : a ∈ s
  --> ⊢ (∑ x_1 ∈ image f s, ∑ j ∈ s, (if f a = x_1 then x a else 0) * if f j = x_1 then x j else 0) = …
  rw [sum_comm]; refine sum_congr rfl fun b hb => ?_
  --> b : ι;  hb : b ∈ s
  --> ⊢ (∑ x_1 ∈ image f s, (if f a = x_1 then x a else 0) * if f b = x_1 then x b else 0) = if f a = f b then x a * x b else 0
  simp [mem_image_of_mem f hb, -mem_image]

/-- The square of the one-body operator that takes orbital `a` to `a + q - Q` with amplitude `g a`. -/
lemma square_nonneg (Q q : ℕ) (g : ℕ → ℝ) (hg : ∀ a, a + q < Q → g a = 0) (ψ : Idx N → ℝ) :
    0 ≤ ∑ α ∈ sec N L, ψ α * ((∑ i, g (α i) * g (α i)) * ψ α +
      ops (fun K a c => if c + Q = a + q then g a * g (K - c) else 0) ψ α) := by
  refine (delta_nonneg (sec N L ×ˢ univ) (fun (x : Idx N × Fin N) k => if k = x.2 then x.1 k + q - Q else x.1 k)
    fun x => g (x.1 x.2) * ψ x.1).trans_eq ?_
  --> ⊢ (∑ a ∈ sec N L ×ˢ univ, ∑ b ∈ sec N L ×ˢ univ, if (fun k => if k = a.2 then a.1 k + q - Q else a.1 k) = fun k => if k = b.2 then b.1 k + q - Q else b.1 k then g (a.1 a.2) * ψ a.1 * (g (b.1 b.2) * ψ b.1) else 0) = …
  rw [sum_product]; refine sum_congr rfl fun α m => ?_
  --> α : Idx N;  m : α ∈ sec N L
  --> ⊢ (∑ y, ∑ b ∈ sec N L ×ˢ univ, if (fun k => if k = (α, y).2 then (α, y).1 k + q - Q else (α, y).1 k) = … then g ((α, y).1 (α, y).2) * ψ (α, y).1 * (g (b.1 b.2) * ψ b.1) else 0) = …
  rw [ops, sum_mul, ← sum_add_distrib, mul_sum]; refine sum_congr rfl fun i _ => ?_
  --> i : Fin N;  x✝ : i ∈ univ
  --> ⊢ (∑ b ∈ sec N L ×ˢ univ, if (fun k => if k = (α, i).2 then (α, i).1 k + q - Q else (α, i).1 k) = … then g ((α, i).1 (α, i).2) * ψ (α, i).1 * (g (b.1 b.2) * ψ b.1) else 0) = ψ α * (g (α i) * g (α i) * ψ α + ∑ j, if i = j then 0 else op … i j ψ α)
  rw [sum_product_right, ← Fintype.sum_ite_eq i fun _ => g (α i) * g (α i) * ψ α, ← sum_add_distrib, mul_sum]
  --> ⊢ (∑ y, ∑ x ∈ sec N L, if … = fun k => if k = (x, y).2 then (x, y).1 k + q - Q else (x, y).1 k then g ((α, i).1 (α, i).2) * ψ (α, i).1 * (g ((x, y).1 (x, y).2) * ψ (x, y).1) else 0) = ∑ i_1, ψ α * ((if i = i_1 then g (α i) * g (α i) * ψ α else 0) + if i = i_1 then 0 else op … i i_1 ψ α)
  refine sum_congr rfl fun j _ => ?_
  --> j : Fin N;  x✝ : j ∈ univ
  --> ⊢ (∑ x ∈ sec N L, if … = fun k => if k = (x, j).2 then (x, j).1 k + q - Q else (x, j).1 k then g ((α, i).1 (α, i).2) * ψ (α, i).1 * (g ((x, j).1 (x, j).2) * ψ (x, j).1) else 0) = ψ α * ((if i = j then g (α i) * g (α i) * ψ α else 0) + if i = j then 0 else op … i j ψ α)
  by_cases a : α i + q < Q; /-> a : α i + q < Q -/ · simp [hg _ a, op]
  --> a : ¬α i + q < Q
  split_ifs with h
  --> h : i = j  ⊢ … = ψ α * (g (α i) * g (α i) * ψ α + 0)
  · subst h
    --> ⊢ (∑ x ∈ sec N L, if … = fun k => if k = (x, i).2 then (x, i).1 k + q - Q else (x, i).1 k then g ((α, i).1 (α, i).2) * ψ (α, i).1 * (g ((x, i).1 (x, i).2) * ψ (x, i).1) else 0) = ψ α * (g (α i) * g (α i) * ψ α + 0)
    rw [sum_eq_single_of_mem α m fun β _ n => ?_]; /-> ⊢ (if … = fun k => if k = (α, i).2 then (α, i).1 k + q - Q else (α, i).1 k then g ((α, i).1 (α, i).2) * ψ (α, i).1 * (g ((α, i).1 (α, i).2) * ψ (α, i).1) else 0) = ψ α * (g (α i) * g (α i) * ψ α + 0) -/ · simp; /-> ⊢ g (α i) * ψ α * (g (α i) * ψ α) = ψ α * (g (α i) * g (α i) * ψ α) -/ ring
    --> β : Idx N;  x✝ : β ∈ sec N L;  n : β ≠ α
    --> ⊢ (if … = fun k => if k = (β, i).2 then (β, i).1 k + q - Q else (β, i).1 k then g ((α, i).1 (α, i).2) * ψ (α, i).1 * (g ((β, i).1 (β, i).2) * ψ (β, i).1) else 0) = 0
    by_cases b : β i + q < Q; /-> b : β i + q < Q -/ · simp [hg _ b]
    --> b : ¬β i + q < Q
    exact if_neg fun e => n (funext fun k => by have := congrFun e k; /-> e : (fun k => if k = (α, i).2 then (α, i).1 k + q - Q else (α, i).1 k) = fun k => if k = (β, i).2 then (β, i).1 k + q - Q else (β, i).1 k;  k : Fin N;  this : (if k = (α, i).2 then (α, i).1 k + q - Q else (α, i).1 k) = if k = (β, i).2 then (β, i).1 k + q - Q else (β, i).1 k  ⊢ β k = α k -/ grind)
  --> h : ¬i = j  ⊢ … = ψ α * (0 + …)
  trans ∑ β ∈ sec N L, if Link i j α β then
    (if β i + Q = α i + q then g (α i) * ψ α * (g (β j) * ψ β) else 0) else 0
  --> ⊢ … = ∑ β ∈ sec N L, if Link i j α β then if β i + Q = α i + q then g (α i) * ψ α * (g (β j) * ψ β) else 0 else 0
  · refine sum_congr rfl fun β _ => ?_
    --> β : Idx N;  x✝ : β ∈ sec N L
    --> ⊢ (if … = fun k => if k = (β, j).2 then (β, j).1 k + q - Q else (β, j).1 k then g ((α, i).1 (α, i).2) * ψ (α, i).1 * (g ((β, j).1 (β, j).2) * ψ (β, j).1) else 0) = …
    by_cases b : β j + q < Q; /-> b : β j + q < Q -/ · simp [hg _ b]
    --> b : ¬β j + q < Q
    rw [← ite_and]; refine if_congr ?_ rfl rfl
    --> ⊢ (… = …) ↔ Link i j α β ∧ β i + Q = α i + q
    simp only [funext_iff]
    --> ⊢ (∀ (x : Fin N), (if x = i then α x + q - Q else α x) = if x = j then β x + q - Q else β x) ↔ Link i j α β ∧ β i + Q = α i + q
    refine ⟨fun e => ?_, by grind⟩
    --> e : ∀ (x : Fin N), (if x = i then α x + q - Q else α x) = if x = j then β x + q - Q else β x
    --> ⊢ Link i j α β ∧ β i + Q = α i + q
    have := e i; have := e j
    --> this✝ : (if i = i then α i + q - Q else α i) = if i = j then β i + q - Q else β i
    --> this : (if j = i then α j + q - Q else α j) = if j = j then β j + q - Q else β j
    exact ⟨⟨by grind, fun k _ _ => by have := e k; grind⟩, by grind⟩
  --> ⊢ (∑ β ∈ sec N L, if Link i j α β then if β i + Q = α i + q then g (α i) * ψ α * (g (β j) * ψ β) else 0 else 0) = …
  rw [sum_link h subset_rfl m, zero_add, op, mul_sum]; refine sum_congr rfl fun c _ => ?_
  --> c : ℕ;  x✝ : c ∈ range (α i + α j + 1)
  --> ⊢ (if mv α i j c i + Q = α i + q then g (α i) * ψ α * (g (mv α i j c j) * ψ (mv α i j c)) else 0) = ψ α * ((if c + Q = α i + q then g (α i) * g (α i + α j - c) else 0) * ψ (mv α i j c))
  rw [mv_i, mv_j h]; /-> ⊢ (if c + Q = α i + q then g (α i) * ψ α * (g (α i + α j - c) * ψ (mv α i j c)) else 0) = … -/ split_ifs <;> ring

lemma ops_add (R S : ℕ → ℕ → ℕ → ℝ) (α) : ops (R + S) ψ α = ops R ψ α + ops S ψ α := by
  simp only [ops, op, ← sum_add_distrib, ite_add_ite, add_zero, Pi.add_apply, add_mul]

theorem squares {ι : Type} (X : Finset ι) (Q q : ι → ℕ) (g : ι → ℕ → ℝ) (f : ℕ → ℝ) (e s : ℝ)
    (hg : ∀ x a, a + q x < Q x → g x a = 0) (hf : ∀ a, (N - 1) * f a + ∑ x ∈ X, g x a * g x a ≤ s * a - e)
    (hP : ∀ K ≤ L, PosAnti K fun a c => coul K a c + 2 * ((if a = c then f a else 0) -
      ∑ x ∈ X, if c + Q x = a + q x then g x a * g x (K - c) else 0)) :
    Above N L (N * e - s * L) := by
  intro ψ A
  --> ψ : Idx N → ℝ;  A : Anti ψ  ⊢ (↑N * e - s * ↑L) * dot L ψ ψ ≤ dot L ψ (ops coul ψ) / 2
  have P := ops_nonneg (L := L) hP A
  --> P : 0 ≤ dot L ψ (ops (fun K a c => coul K a c + 2 * ((if a = c then f a else 0) - ∑ x ∈ X, if c + Q x = a + q x then g x a * g x (K - c) else 0)) ψ)
  have G := sum_nonneg fun x (_ : x ∈ X) => square_nonneg (L := L) _ _ _ (hg x) ψ
  --> G : 0 ≤ ∑ i ∈ X, ∑ α ∈ sec N L, ψ α * ((∑ i_1, g i (α i_1) * g i (α i_1)) * ψ α + ops (fun K a c => if c + Q i = a + q i then g i a * g i (K - c) else 0) ψ α)
  rw [sum_comm] at G
  --> G : 0 ≤ ∑ y ∈ sec N L, ∑ x ∈ X, ψ y * ((∑ i, g x (y i) * g x (y i)) * ψ y + ops (fun K a c => if c + Q x = a + q x then g x a * g x (K - c) else 0) ψ y)
  refine le_trans (le_add_of_nonneg_left (add_nonneg G (div_nonneg P two_pos.le))) ?_
  --> ⊢ ∑ y ∈ sec N L, ∑ x ∈ X, ψ y * ((∑ i, g x (y i) * g x (y i)) * ψ y + ops (fun K a c => if c + Q x = a + q x then g x a * g x (K - c) else 0) ψ y) + dot L ψ (ops (fun K a c => coul K a c + 2 * ((if a = c then f a else 0) - ∑ x ∈ X, if c + Q x = a + q x then g x a * g x (K - c) else 0)) ψ) / 2 + (↑N * e - s * ↑L) * dot L ψ ψ ≤ dot L ψ (ops coul ψ) / 2
  rw [dot, dot, dot, sum_div, sum_div, mul_sum, ← sum_add_distrib, ← sum_add_distrib]
  --> ⊢ ∑ x ∈ sec N L, (∑ x_1 ∈ X, ψ x * ((∑ i, g x_1 (x i) * g x_1 (x i)) * ψ x + ops (fun K a c => if c + Q x_1 = a + q x_1 then g x_1 a * g x_1 (K - c) else 0) ψ x) + ψ x * ops … ψ x / 2 + (↑N * e - s * ↑L) * (ψ x * ψ x)) ≤ ∑ i ∈ sec N L, ψ i * ops coul ψ i / 2
  refine sum_le_sum fun α m => ?_
  --> α : Idx N;  m : α ∈ sec N L
  --> ⊢ ∑ x ∈ X, ψ α * ((∑ i, g x (α i) * g x (α i)) * ψ α + ops (fun K a c => …) ψ α) + ψ α * ops (fun K a c => coul K a c + 2 * ((if a = c then f a else 0) - ∑ x ∈ X, if c + Q x = a + q x then g x a * g x (K - c) else 0)) ψ α / 2 + (↑N * e - s * ↑L) * (ψ α * ψ α) ≤ ψ α * ops coul ψ α / 2
  let F : (ℕ → ℕ → ℕ → ℝ) →+ ℝ := .mk' (ops · ψ α) (ops_add · · α)
  let B (x : ι) (K a c : ℕ) : ℝ := if c + Q x = a + q x then g x a * g x (K - c) else 0
  let D (K a c : ℕ) : ℝ := if a = c then f a else 0
  have d : F D = (∑ i, (N - 1 : ℝ) * f (α i)) * ψ α := by
    rw [sum_mul, show F D = ops D ψ α from rfl, ops]; refine sum_congr rfl fun i _ => ?_
    --> i : Fin N;  x✝ : i ∈ univ  ⊢ (∑ j, if i = j then 0 else op D i j ψ α) = (↑N - 1) * f (α i) * ψ α
    have this (j : Fin N) : op D i j ψ α = f (α i) * ψ α := by simp [op, D]
    simp [this, sum_ite, filter_ne, Nat.cast_sub i.pos, mul_assoc]
  have o := mul_le_mul_of_nonneg_right (sum_le_sum (s := univ) fun i _ => hf (α i)) (mul_self_nonneg (ψ α))
  --> o : (∑ i, ((↑N - 1) * f (α i) + ∑ x ∈ X, g x (α i) * g x (α i))) * (ψ α * ψ α) ≤ (∑ i, (s * ↑(α i) - e)) * (ψ α * ψ α)
  rw [sum_add_distrib, sum_comm, sum_sub_distrib, ← mul_sum _ _ s, ← Nat.cast_sum, mem_sec.1 m,
    sum_const, card_fin, nsmul_eq_mul] at o
  --> o : (∑ x, (↑N - 1) * f (α x) + ∑ y ∈ X, ∑ x, g y (α x) * g y (α x)) * (ψ α * ψ α) ≤ (s * ↑L - ↑N * e) * (ψ α * ψ α)
  have k : ops (fun K a c => coul K a c + 2 * (D K a c - ∑ x ∈ X, B x K a c)) ψ α =
      F (coul + (2 : ℕ) • (D - ∑ x ∈ X, B x)) := by
    change F _ = _; congr 1; ext; /-> ⊢ coul x✝² x✝¹ x✝ + 2 * (D x✝² x✝¹ x✝ - ∑ x ∈ X, B x x✝² x✝¹ x✝) = (coul + 2 • (D - ∑ x ∈ X, B x)) x✝² x✝¹ x✝ -/ simp
  rw [map_add, map_nsmul, map_sub, map_sum, d, two_nsmul] at k
  --> k : … = F coul + ((∑ i, (↑N - 1) * f (α i)) * ψ α - ∑ x ∈ X, F (B x) + ((∑ i, (↑N - 1) * f (α i)) * ψ α - ∑ x ∈ X, F (B x)))
  rw [k, ← mul_sum, sum_add_distrib, ← sum_mul]
  --> ⊢ ψ α * ((∑ i ∈ X, ∑ i_1, g i (α i_1) * g i (α i_1)) * ψ α + ∑ x ∈ X, …) + ψ α * (F coul + ((∑ i, (↑N - 1) * f (α i)) * ψ α - ∑ x ∈ X, F (B x) + ((∑ i, (↑N - 1) * f (α i)) * ψ α - ∑ x ∈ X, F (B x)))) / 2 + (↑N * e - s * ↑L) * (ψ α * ψ α) ≤ ψ α * ops coul ψ α / 2
  simp only [F, B, AddMonoidHom.mk'_apply]; /-> ⊢ … + ψ α * (ops coul ψ α + ((∑ i, (↑N - 1) * f (α i)) * ψ α - ∑ x ∈ X, ops (fun K a c => if c + Q x = a + q x then g x a * g x (K - c) else 0) ψ α + ((∑ i, (↑N - 1) * f (α i)) * ψ α - ∑ x ∈ X, ops (fun K a c => if c + Q x = a + q x then g x a * g x (K - c) else 0) ψ α))) / 2 + (↑N * e - s * ↑L) * (ψ α * ψ α) ≤ ψ α * ops coul ψ α / 2 -/ linarith

lemma fold {K : ℕ} {x : ℕ → ℝ} (h : ∀ a ≤ K, x (K - a) = -x a) (y : ℕ → ℝ) :
    ∑ a ∈ range (K + 1), x a * y a = ∑ a ∈ range ((K + 1) / 2), x a * (y a - y (K - a)) := by
  rw [show range ((K + 1) / 2) = (range (K + 1)).filter (2 * · < K) by ext; simp; /-> ⊢ a✝ < (K + 1) / 2 ↔ a✝ ≤ K ∧ 2 * a✝ < K -/ omega]
  --> ⊢ ∑ a ∈ range (K + 1), x a * y a = ∑ a ∈ range (K + 1) with 2 * a < K, x a * (y a - y (K - a))
  simp only [mul_sub, sum_sub_distrib, sum_filter]
  --> ⊢ ∑ a ∈ range (K + 1), x a * y a = (∑ a ∈ range (K + 1), if 2 * a < K then x a * y a else 0) - ∑ a ∈ range (K + 1), if 2 * a < K then x a * y (K - a) else 0
  rw [← sum_range_reflect fun a => if 2 * a < K then x a * y (K - a) else 0, ← sum_sub_distrib]
  --> ⊢ ∑ a ∈ range (K + 1), x a * y a = ∑ x_1 ∈ range (K + 1), ((if 2 * x_1 < K then x x_1 * y x_1 else 0) - if 2 * (K + 1 - 1 - x_1) < K then x (K + 1 - 1 - x_1) * y (K - (K + 1 - 1 - x_1)) else 0)
  refine sum_congr rfl fun a l => ?_
  --> a : ℕ;  l : a ∈ range (K + 1)
  --> ⊢ x a * y a = (if 2 * a < K then x a * y a else 0) - if 2 * (K + 1 - 1 - a) < K then x (K + 1 - 1 - a) * y (K - (K + 1 - 1 - a)) else 0
  have l := mem_range_succ_iff.1 l
  --> l : a ≤ K
  rw [Nat.add_sub_cancel, Nat.sub_sub_self l, h a l]
  --> ⊢ x a * y a = (if 2 * a < K then x a * y a else 0) - if 2 * (K - a) < K then -x a * y a else 0
  split_ifs <;> first | omega | ring1 | skip
  --> h✝¹ : ¬2 * a < K;  h✝ : ¬2 * (K - a) < K  ⊢ x a * y a = 0 - 0
  have := h a l
  --> this : x (K - a) = -x a
  rw [show K - a = a by omega] at this
  --> this : x a = -x a
  simp [show x a = 0 by linarith]

lemma coul_form (K : ℕ) (x : ℕ → ℝ) (R : ℕ → ℕ → ℝ) :
    ∑ a ∈ range (K + 1), x a * ∑ c ∈ range (K + 1), x c * (coul K a c + R a c) =
      ∑ m ∈ range (K + 1), (∑ a ∈ range (K + 1), x a * (rot K a m * √(pseudo m))) ^ 2 +
      ∑ a ∈ range (K + 1), x a * ∑ c ∈ range (K + 1), x c * R a c := by
  simp only [mul_add, sum_add_distrib, sq, sum_mul_sum]; congr 1
  --> ⊢ ∑ x_1 ∈ range (K + 1), x x_1 * ∑ x_2 ∈ range (K + 1), x x_2 * coul K x_1 x_2 = ∑ x_1 ∈ range (K + 1), ∑ i ∈ range (K + 1), ∑ j ∈ range (K + 1), x i * (rot K i x_1 * √(pseudo x_1)) * (x j * (rot K j x_1 * √(pseudo x_1)))
  simp only [coul, mul_sum]; symm
  --> ⊢ … = ∑ x_1 ∈ range (K + 1), ∑ x_2 ∈ range (K + 1), ∑ i ∈ range (K + 1), x x_1 * (x x_2 * (rot K x_1 i * rot K x_2 i * pseudo i))
  rw [sum_comm]; refine sum_congr rfl fun a _ => ?_
  --> a : ℕ;  x✝ : a ∈ range (K + 1)
  --> ⊢ ∑ x_1 ∈ range (K + 1), ∑ j ∈ range (K + 1), x a * (rot K a x_1 * √(pseudo x_1)) * … = ∑ x_1 ∈ range (K + 1), ∑ i ∈ range (K + 1), x a * (x x_1 * (rot K a i * rot K x_1 i * pseudo i))
  rw [sum_comm]; refine sum_congr rfl fun c _ => sum_congr rfl fun m _ => ?_
  --> c : ℕ;  x✝¹ : c ∈ range (K + 1);  m : ℕ;  x✝ : m ∈ range (K + 1)
  --> ⊢ x a * (rot K a m * √(pseudo m)) * (x c * (rot K c m * √(pseudo m))) = x a * (x c * (rot K a m * rot K c m * pseudo m))
  linear_combination x a * x c * rot K a m * rot K c m * Real.sq_sqrt (show 0 ≤ pseudo m by unfold pseudo; /-> ⊢ 0 ≤ √Real.pi / 2 * ↑((2 * m).choose m) / 4 ^ m -/ positivity)

end Dot
end

/-! ## The sum of squares in `Facts` bounds the Coulomb energy by a line in `L` -/
namespace Dot
open Finset Numerics

lemma bracket_eq : bracket = rot := rfl

theorem line (F : Facts) (L : ℕ) : Above N L (N * offset - Numerics.slope * L) := by
  obtain ⟨s0, hr, hp, tail, P⟩ := F.1
  --> s0 : 0 ≤ Numerics.slope;  hr : reach ≤ orbitals;  hp : 2 * orbitals + reach ≤ pairs
  --> tail : ∀ a < pairs + 1, ∀ b < pairs + 1, a + b < pairs ∨ 2 * gram reach (min a orbitals) (min b orbitals) ≤ field a + field b
  --> P : ∀ K < pairs, psd ((K + 1) / 2) fun a c => ∑ m ∈ range ((K + 1) / 2), odd K a m * odd K c m + (rest K a c - rest K a (K - c) - (rest K (K - a) c - rest K (K - a) (K - c)))
  have G (q a b : ℕ) : gram q (min a orbitals) (min b orbitals) = ∑ r ∈ range rank, amp q r a * amp q r b := by
    have k (r a : ℕ) : amp q r (min a orbitals) = amp q r a := by
      unfold amp; /-> ⊢ (if min a orbitals + q < reach ∨ orbitals ≤ min a orbitals ∧ q ≠ reach then 0 else amplitude q r (min (min a orbitals) orbitals)) = if a + q < reach ∨ orbitals ≤ a ∧ q ≠ reach then 0 else amplitude q r (min a orbitals) -/ exact if_congr (by omega) rfl (by simp)
    simp only [gram, k]
  refine squares (range (2 * reach + 1) ×ˢ range rank) (fun _ => reach) (·.1) (fun x => amp x.1 x.2) field _ _
    (fun x a h => if_pos (.inl h)) (fun a => ?_) (fun K _ x A => ?_) <;> simp only [sum_product]
  --> a : ℕ
  --> ⊢ (↑N - 1) * field a + ∑ x ∈ range (2 * reach + 1), ∑ x_1 ∈ range rank, amp x x_1 a * amp x x_1 a ≤ Numerics.slope * ↑a - offset
  · rw [field, mul_div_cancel₀ _ (by norm_num [N])]
    --> ⊢ Numerics.slope * ↑(min a pairs) - offset - ∑ q ∈ range (2 * reach + 1), gram q (min a orbitals) (min a orbitals) + … ≤ Numerics.slope * ↑a - offset
    simp only [G, sub_add_cancel]; gcongr; /-> ⊢ min a pairs ≤ a -/ simp
  --> K : ℕ;  x✝ : K ≤ L;  x : ℕ → ℝ;  A : ∀ a ≤ K, x (K - a) = -x a
  --> ⊢ 0 ≤ ∑ x_1 ∈ range (K + 1), x x_1 * ∑ x_2 ∈ range (K + 1), x x_2 * (coul K x_1 x_2 + 2 * ((if x_1 = x_2 then field x_1 else 0) - ∑ x ∈ range (2 * reach + 1), ∑ x_3 ∈ range rank, if x_2 + reach = x_1 + x then amp x x_3 x_1 * amp x x_3 (K - x_2) else 0))
  have R (a c : ℕ) : 2 * ((if a = c then field a else 0) - ∑ q ∈ range (2 * reach + 1), ∑ r ∈ range rank,
      if c + reach = a + q then amp q r a * amp q r (K - c) else 0) = rest K a c := by
    rw [rest, G]; congr 2; split_ifs with h
    --> h : a ≤ c + reach ∧ c ≤ a + reach
    --> ⊢ (∑ q ∈ range (2 * reach + 1), …) = ∑ r ∈ range rank, amp (c + reach - a) r a * amp (c + reach - a) r (K - c)
    · rw [sum_eq_single_of_mem (c + reach - a) (by simp; omega) fun q _ _ => sum_eq_zero fun _ _ => if_neg (by omega)]
      --> ⊢ (∑ x ∈ range rank, if c + reach = a + (c + reach - a) then amp (c + reach - a) x a * amp (c + reach - a) x (K - c) else 0) = …
      exact sum_congr rfl fun _ _ => if_pos (by omega)
    --> h : ¬(a ≤ c + reach ∧ c ≤ a + reach)  ⊢ (∑ q ∈ range (2 * reach + 1), …) = 0
    · exact sum_eq_zero fun q m => sum_eq_zero fun _ _ => if_neg (by simp at m; /-> q : ℕ;  x✝ : x✝¹ ∈ range rank;  m : q ≤ 2 * reach  ⊢ ¬c + reach = a + q -/ omega)
  simp only [R]; rw [coul_form]
  --> ⊢ 0 ≤ ∑ m ∈ range (K + 1), (∑ a ∈ range (K + 1), x a * (rot K a m * √(pseudo m))) ^ 2 + ∑ a ∈ range (K + 1), x a * ∑ c ∈ range (K + 1), x c * rest K a c
  by_cases h : K < pairs
  --> h : K < pairs
  · refine (P K h x).trans ?_
    --> ⊢ ∑ i ∈ range ((K + 1) / 2), ∑ j ∈ range ((K + 1) / 2), x i * (fun a c => ∑ m ∈ range ((K + 1) / 2), odd K a m * odd K c m + (rest K a c - rest K a (K - c) - (rest K (K - a) c - rest K (K - a) (K - c)))) i j * x j ≤ …
    simp only [mul_add, add_mul, sum_add_distrib]
    --> ⊢ ∑ x_1 ∈ range ((K + 1) / 2), ∑ x_2 ∈ range ((K + 1) / 2), (x x_1 * ∑ m ∈ range ((K + 1) / 2), odd K x_1 m * odd K x_2 m) * x x_2 + ∑ x_1 ∈ range ((K + 1) / 2), ∑ x_2 ∈ range ((K + 1) / 2), x x_1 * (rest K x_1 x_2 - rest K x_1 (K - x_2) - (rest K (K - x_1) x_2 - rest K (K - x_1) (K - x_2))) * x x_2 ≤ …
    refine add_le_add ?_ (le_of_eq ?_)
    --> ⊢ ∑ x_1 ∈ range ((K + 1) / 2), ∑ x_2 ∈ range ((K + 1) / 2), (x x_1 * ∑ m ∈ range ((K + 1) / 2), odd K x_1 m * odd K x_2 m) * x x_2 ≤ ∑ m ∈ range (K + 1), (∑ a ∈ range (K + 1), x a * (rot K a m * √(pseudo m))) ^ 2
    · refine le_trans (le_of_eq ?_) (sum_le_sum_of_subset_of_nonneg (s := (range ((K + 1) / 2)).image (2 * · + 1))
        (by simp [subset_iff]; omega) fun _ _ _ => sq_nonneg _)
      --> ⊢ … = ∑ i ∈ image (fun x => 2 * x + 1) (range ((K + 1) / 2)), (∑ a ∈ range (K + 1), x a * (rot K a i * √(pseudo i))) ^ 2
      rw [sum_image fun _ _ _ _ => by simp]
      --> ⊢ … = ∑ x_1 ∈ range ((K + 1) / 2), (∑ a ∈ range (K + 1), x a * (rot K a (2 * x_1 + 1) * √(pseudo (2 * x_1 + 1)))) ^ 2
      simp only [fold A, sq, sum_mul_sum]; simp only [mul_sum, sum_mul]; symm
      rw [sum_comm]; refine sum_congr rfl fun a ha => ?_
      --> a : ℕ;  ha : a ∈ range ((K + 1) / 2)
      --> ⊢ ∑ x_1 ∈ range ((K + 1) / 2), ∑ j ∈ range ((K + 1) / 2), x a * (rot K a (2 * x_1 + 1) * √(pseudo (2 * x_1 + 1)) - rot K (K - a) (2 * x_1 + 1) * √(pseudo (2 * x_1 + 1))) * (x j * (rot K j (2 * x_1 + 1) * √(pseudo (2 * x_1 + 1)) - rot K (K - j) (2 * x_1 + 1) * √(pseudo (2 * x_1 + 1)))) = ∑ x_1 ∈ range ((K + 1) / 2), ∑ i ∈ range ((K + 1) / 2), x a * (odd K a i * odd K x_1 i) * x x_1
      rw [sum_comm]; refine sum_congr rfl fun c hc => sum_congr rfl fun m hm => ?_
      --> c : ℕ;  hc : c ∈ range ((K + 1) / 2);  m : ℕ;  hm : m ∈ range ((K + 1) / 2)
      --> ⊢ x a * (rot K a (2 * m + 1) * √(pseudo (2 * m + 1)) - rot K (K - a) (2 * m + 1) * √(pseudo (2 * m + 1))) * (x c * (rot K c (2 * m + 1) * √(pseudo (2 * m + 1)) - rot K (K - c) (2 * m + 1) * √(pseudo (2 * m + 1)))) = x a * (odd K a m * odd K c m) * x c
      rw [mem_range] at ha hc hm
      --> ha : a < (K + 1) / 2;  hc : c < (K + 1) / 2;  hm : m < (K + 1) / 2
      rw [odd, odd, if_pos (by omega), if_pos (by omega), bracket_eq, show haldane = pseudo from rfl]; /-> ⊢ … = x a * ((rot K a (2 * m + 1) - rot K (K - a) (2 * m + 1)) * √(pseudo (2 * m + 1)) * ((rot K c (2 * m + 1) - rot K (K - c) (2 * m + 1)) * √(pseudo (2 * m + 1)))) * x c -/ ring
    --> ⊢ ∑ x_1 ∈ range ((K + 1) / 2), ∑ x_2 ∈ range ((K + 1) / 2), x x_1 * (rest K x_1 x_2 - rest K x_1 (K - x_2) - (rest K (K - x_1) x_2 - rest K (K - x_1) (K - x_2))) * x x_2 = ∑ a ∈ range (K + 1), x a * ∑ c ∈ range (K + 1), x c * rest K a c
    · simp only [fold A, ← sum_sub_distrib]; simp only [mul_sum]
      --> ⊢ … = ∑ x_1 ∈ range ((K + 1) / 2), ∑ i ∈ range ((K + 1) / 2), x x_1 * (x i * (rest K x_1 i - rest K x_1 (K - i)) - x i * (rest K (K - x_1) i - rest K (K - x_1) (K - i)))
      exact sum_congr rfl fun a _ => sum_congr rfl fun c _ => by ring
  --> h : ¬K < pairs
  refine add_nonneg (sum_nonneg fun _ _ => sq_nonneg _) ?_
  --> ⊢ 0 ≤ ∑ a ∈ range (K + 1), x a * ∑ c ∈ range (K + 1), x c * rest K a c
  rw [sum_congr rfl fun a m => by
    --> a : ℕ;  m : a ∈ range (K + 1)  ⊢ x a * ∑ c ∈ range (K + 1), x c * rest K a c = ?m.728 a
    rw [sum_eq_single_of_mem a m fun c _ n => ?_]
    --> c : ℕ;  x✝ : c ∈ range (K + 1);  n : c ≠ a  ⊢ x c * rest K a c = 0
    rw [← R, if_neg n.symm, sum_eq_zero fun q l => sum_eq_zero fun r _ => ?_]; /-> ⊢ x c * (2 * (0 - 0)) = 0 -/ · simp
    --> q : ℕ;  l : q ∈ range (2 * reach + 1);  r : ℕ;  x✝ : r ∈ range rank
    --> ⊢ (if c + reach = a + q then amp q r a * amp q r (K - c) else 0) = 0
    rw [mem_range] at l; unfold amp; split_ifs <;> first | omega | simp, fold A]
  --> ⊢ 0 ≤ ∑ a ∈ range ((K + 1) / 2), x a * (x a * rest K a a - x (K - a) * rest K (K - a) (K - a))
  refine sum_nonneg fun a m => ?_
  --> a : ℕ;  m : a ∈ range ((K + 1) / 2)
  --> ⊢ 0 ≤ x a * (x a * rest K a a - x (K - a) * rest K (K - a) (K - a))
  have l : a ≤ K := by simp at m; /-> m : a < (K + 1) / 2 -/ omega
  have t := (tail (min a pairs) (by omega) (min (K - a) pairs) (by omega)).resolve_left (by omega)
  --> t : 2 * gram reach (min (min a pairs) orbitals) (min (min (K - a) pairs) orbitals) ≤ field (min a pairs) + field (min (K - a) pairs)
  have c (a : ℕ) : min (min a pairs) orbitals = min a orbitals := by omega
  have f (a : ℕ) : field (min a pairs) = field a := by simp only [field, c, min_assoc a pairs pairs, min_self]
  have s (q a b : ℕ) : gram q a b = gram q b a := by simp only [gram, mul_comm]
  rw [c, c, f, f] at t
  --> t : 2 * gram reach (min a orbitals) (min (K - a) orbitals) ≤ field a + field (K - a)
  simp only [rest, A a l, Nat.sub_sub_self l, Nat.le_add_right, and_self, if_true, Nat.add_sub_cancel_left]
  --> ⊢ 0 ≤ x a * (x a * (2 * (field a - gram reach (min a orbitals) (min (K - a) orbitals))) - -x a * (2 * (field (K - a) - gram reach (min (K - a) orbitals) (min a orbitals))))
  rw [s _ (min (K - a) _)]; /-> ⊢ 0 ≤ x a * (… - -x a * (2 * (field (K - a) - gram reach (min a orbitals) (min (K - a) orbitals)))) -/ linarith [mul_le_mul_of_nonneg_left t (mul_self_nonneg (x a))]

end Dot

/-! ## From a line below the Coulomb energy to the claim -/
namespace Dot
open Numerics

lemma spring_eq : confinement = spring := by norm_num [confinement, spring]
lemma claim_N (b : ℝ) : Claim b ↔ ∀ L : ℕ, Above N L (b - spring * (L + N)) := spring_eq ▸ claim_iff b

theorem from_line (F : Facts) {b : ℝ} (h : Numerics.slope ≤ spring ∧ b ≤ N * offset + spring * N) : Claim b :=
  (claim_N b).2 fun L => (line F L).mono (by linarith [h.2, mul_le_mul_of_nonneg_right h.1 L.cast_nonneg])

end Dot

/-! ## One angular momentum as a finite matrix between Slater determinants -/
noncomputable section
namespace Dot
open Finset
variable {N L n : ℕ} {ψ χ : Idx N → ℝ} {o : ℕ → Idx N} {h : ℕ → ℕ}

/-- The sign of the permutation that sorts `β`, or zero if an orbital is repeated. -/
def sg (β : Idx N) : ℝ := ∏ p, ∏ q, if p < q then (if β p < β q then 1 else if β q < β p then -1 else 0) else 1

lemma sg_anti : Anti (sg (N := N)) := by
  have e (β : Idx N) : sg β = SignType.castHom.comp signHom (Matrix.vandermonde fun k => (β k : ℝ)).det := by
    simp only [Matrix.det_vandermonde, map_prod, sg, ← prod_filter, filter_lt_eq_Ioi]
    --> ⊢ (∏ x, ∏ x_1 > x, if β x < β x_1 then 1 else if β x_1 < β x then -1 else 0) = ∏ x, ∏ x_1 > x, (SignType.castHom.comp signHom) (↑(β x_1) - ↑(β x))
    refine prod_congr rfl fun p _ => prod_congr rfl fun q _ => ?_
    --> p : Fin N;  x✝¹ : p ∈ univ;  q : Fin N;  x✝ : q ∈ Ioi p
    --> ⊢ (if β p < β q then 1 else if β q < β p then -1 else 0) = (SignType.castHom.comp signHom) (↑(β q) - ↑(β p))
    simp [signHom, sign_apply]; /-> ⊢ … = ↑(if β p < β q then 1 else if β q < β p then -1 else 0) -/ split_ifs <;> simp
  intro α i j n
  --> α : Fin N → ℕ;  i j : Fin N;  n : i ≠ j  ⊢ sg (α ∘ ⇑(Equiv.swap i j)) = -sg α
  rw [e, e, show Matrix.vandermonde (fun k => ((α ∘ Equiv.swap i j) k : ℝ)) =
    (Matrix.vandermonde fun k => (α k : ℝ)).submatrix (Equiv.swap i j) id from rfl, Matrix.det_permute]
  --> ⊢ (SignType.castHom.comp signHom) (↑↑(Equiv.Perm.sign (Equiv.swap i j)) * (Matrix.vandermonde fun k => ↑(α k)).det) = -(SignType.castHom.comp signHom) (Matrix.vandermonde fun k => ↑(α k)).det
  simp [n, signHom, Left.sign_neg]

lemma Anti.ops (A : Anti ψ) (R) : Anti (ops R ψ) := by
  intro α a b n
  --> α : Fin N → ℕ;  a b : Fin N;  n : a ≠ b  ⊢ Dot.ops R ψ (α ∘ ⇑(Equiv.swap a b)) = -Dot.ops R ψ α
  have A α := A α a b n
  --> A : ∀ (α : Fin N → ℕ), ψ (α ∘ ⇑(Equiv.swap a b)) = -ψ α
  generalize Equiv.swap a b = σ at *
  --> σ : Equiv.Perm (Fin N);  A : ∀ (α : Fin N → ℕ), ψ (α ∘ ⇑σ) = -ψ α
  --> ⊢ Dot.ops R ψ (α ∘ ⇑σ) = -Dot.ops R ψ α
  simp only [Dot.ops, ← sum_neg_distrib]
  --> ⊢ (∑ i, ∑ j, if i = j then 0 else op R i j ψ (α ∘ ⇑σ)) = ∑ x, ∑ x_1, -if x = x_1 then 0 else op R x x_1 ψ α
  refine Fintype.sum_equiv σ _ _ fun i => Fintype.sum_equiv σ _ _ fun j => ?_
  --> i j : Fin N
  --> ⊢ (if i = j then 0 else op R i j ψ (α ∘ ⇑σ)) = -if σ i = σ j then 0 else op R (σ i) (σ j) ψ α
  have this (c : ℕ) : mv (α ∘ σ) i j c = mv α (σ i) (σ j) c ∘ σ := by ext k; /-> k : Fin N  ⊢ mv (α ∘ ⇑σ) i j c k = (mv α (σ i) (σ j) c ∘ ⇑σ) k -/ simp [mv, put]
  simp [op, this, A, neg_ite]

/-- `o` lists the Slater determinants of angular momentum `L`, and the hash `h` tells them apart. -/
structure Basis (L n : ℕ) (o : ℕ → Idx N) (h : ℕ → ℕ) : Prop where
  mono : ∀ s < n, StrictMono (o s)
  mem : ∀ s < n, o s ∈ sec N L
  all : ∀ β ∈ sec N L, StrictMono β → ∃ s < n, o s = β
  inj : ∀ s < n, ∀ t < n, ∑ k, h (o s k) = ∑ k, h (o t k) → s = t

lemma Basis.dot (B : Basis L n o h) (A : Anti ψ) (C : Anti χ) :
    dot L ψ χ = N.factorial * ∑ s ∈ range n, ψ (o s) * χ (o s) := by
  have S (σ : Equiv.Perm (Fin N)) : ∀ α : Idx N, ψ (α ∘ σ) * χ (α ∘ σ) = ψ α * χ α := by
    induction σ using Equiv.Perm.swap_induction_on with
    --> ⊢ ∀ (α : Idx N), ψ (α ∘ ⇑1) * χ (α ∘ ⇑1) = ψ α * χ α
    | one => simp
    --> B : Basis L n✝ o h;  f : Equiv.Perm (Fin N);  x y : Fin N;  n : x ≠ y
    --> ih : ∀ (α : Idx N), ψ (α ∘ ⇑f) * χ (α ∘ ⇑f) = ψ α * χ α
    --> ⊢ ∀ (α : Idx N), ψ (α ∘ ⇑(Equiv.swap x y * f)) * χ (α ∘ ⇑(Equiv.swap x y * f)) = ψ α * χ α
    | swap_mul f x y n ih => intro α; rw [Equiv.Perm.coe_mul, ← Function.comp_assoc, ih, A _ _ _ n, C _ _ _ n]; /-> α : Idx N  ⊢ -ψ α * -χ α = ψ α * χ α -/ ring
  trans ∑ x ∈ (univ : Finset (Equiv.Perm (Fin N))) ×ˢ range n, ψ (o x.2) * χ (o x.2)
  swap; /-> ⊢ ∑ x ∈ univ ×ˢ range n, ψ (o x.2) * χ (o x.2) = ↑N.factorial * ∑ s ∈ range n, ψ (o s) * χ (o s) -/ · simp [sum_product, Fintype.card_perm]
  --> ⊢ Dot.dot L ψ χ = ∑ x ∈ univ ×ˢ range n, ψ (o x.2) * χ (o x.2)
  refine (sum_bij_ne_zero (fun x _ _ => o x.2 ∘ x.1) (fun x m _ => ?_) ?_ (fun α m z => ?_) fun x _ _ => (S _ _).symm).symm
  --> x : Equiv.Perm (Fin N) × ℕ;  m : x ∈ univ ×ˢ range n;  x✝ : ψ (o x.2) * χ (o x.2) ≠ 0
  --> ⊢ o x.2 ∘ ⇑x.1 ∈ sec N L
  · simpa [mem_sec, Equiv.sum_comp] using B.mem x.2 (by simpa using m)
  --> ⊢ ∀ a₁ ∈ univ ×ˢ range n, ψ (o a₁.2) * χ (o a₁.2) ≠ 0 → ∀ a₂ ∈ univ ×ˢ range n, ψ (o a₂.2) * χ (o a₂.2) ≠ 0 → o a₁.2 ∘ ⇑a₁.1 = o a₂.2 ∘ ⇑a₂.1 → a₁ = a₂
  · rintro ⟨σ, s⟩ hs _ ⟨τ, t⟩ ht _ e
    --> σ : Equiv.Perm (Fin N);  s : ℕ;  hs : (σ, s) ∈ univ ×ˢ range n
    --> h₁₂✝ : ψ (o (σ, s).2) * χ (o (σ, s).2) ≠ 0;  τ : Equiv.Perm (Fin N);  t : ℕ
    --> ht : (τ, t) ∈ univ ×ˢ range n;  h₂₂✝ : ψ (o (τ, t).2) * χ (o (τ, t).2) ≠ 0
    --> e : o (σ, s).2 ∘ ⇑(σ, s).1 = o (τ, t).2 ∘ ⇑(τ, t).1  ⊢ (σ, s) = (τ, t)
    simp at hs ht e
    --> e : o s ∘ ⇑σ = o t ∘ ⇑τ;  hs : s < n;  ht : t < n
    obtain rfl := B.inj s hs t ht (by
      --> ⊢ ∑ k, h (o s k) = ∑ k, h (o t k)
      rw [← Equiv.sum_comp σ, ← Equiv.sum_comp τ fun k => h (o t k)]
      --> ⊢ ∑ i, h (o s (σ i)) = ∑ i, h (o t (τ i))
      exact sum_congr rfl fun k _ => congrArg h (congrFun e k))
    --> h₂₂✝ : ψ (o (τ, s).2) * χ (o (τ, s).2) ≠ 0;  e : o s ∘ ⇑σ = o s ∘ ⇑τ;  ht : s < n  ⊢ (σ, s) = (τ, s)
    congr 1; /-> ⊢ σ = τ -/ exact Equiv.ext fun k => (B.mono s hs).injective (congrFun e k)
  --> α : Fin N → ℕ;  m : α ∈ sec N L;  z : ψ α * χ α ≠ 0
  --> ⊢ ∃ a, ∃ (_ : a ∈ univ ×ˢ range n) (_ : ψ (o a.2) * χ (o a.2) ≠ 0), o a.2 ∘ ⇑a.1 = α
  have I : Function.Injective α := fun i j e => by
    --> i j : Fin N;  e : α i = α j  ⊢ i = j
    by_contra n
    --> B : Basis L n✝ o h;  n : ¬i = j  ⊢ False
    have := A α i j n
    --> this : ψ (α ∘ ⇑(Equiv.swap i j)) = -ψ α
    rw [show α ∘ Equiv.swap i j = α from funext (Equiv.apply_swap_eq_self e)] at this
    --> this : ψ α = -ψ α
    exact left_ne_zero_of_mul z (by linarith)
  obtain ⟨s, l, e⟩ := B.all (α ∘ Tuple.sort α) (by simpa [mem_sec, Equiv.sum_comp] using m)
    ((Tuple.monotone_sort α).strictMono_of_injective (I.comp (Equiv.injective _)))
  --> s : ℕ;  l : s < n;  e : o s = α ∘ ⇑(Tuple.sort α)
  exact ⟨((Tuple.sort α).symm, s), by simpa, by simpa only [e, S], by ext k; /-> k : Fin N  ⊢ (o (Equiv.symm (Tuple.sort α), s).2 ∘ ⇑(Equiv.symm (Tuple.sort α), s).1) k = α k -/ simp [e]⟩

def slater (h : ℕ → ℕ) (γ β : Idx N) : ℝ := if ∑ k, h (β k) = ∑ k, h (γ k) then sg β else 0
lemma slater_anti (γ : Idx N) : Anti (slater h γ) := fun α i j n => by
  --> ⊢ slater h γ (α ∘ ⇑(Equiv.swap i j)) = -slater h γ α
  simp [slater, sg_anti α i j n, Equiv.sum_comp (Equiv.swap i j) fun k => h (α k), neg_ite]
lemma Basis.delta (B : Basis L n o h) {s t} (a : s ∈ range n) (b : t ∈ range n) :
    slater h (o t) (o s) = if s = t then 1 else 0 := by
  rw [mem_range] at a b
  --> a : s < n;  b : t < n
  exact if_congr ⟨B.inj s a t b, fun e => e ▸ rfl⟩ (by simp +contextual [sg, (B.mono s a).lt_iff_lt]) rfl

def state (n : ℕ) (o : ℕ → Idx N) (h : ℕ → ℕ) (x : ℕ → ℝ) (β : Idx N) : ℝ := ∑ t ∈ range n, slater h (o t) β * x t
lemma state_anti (x) : Anti (state n o h x) := fun α i j n => by simp [state, slater_anti _ α i j n]
lemma Basis.state_at (B : Basis L n o h) (x) {s} (a : s ∈ range n) : state n o h x (o s) = x s := by
  rw [state, sum_congr rfl fun t b => by rw [B.delta a b]]; /-> ⊢ ∑ t ∈ range n, (if s = t then 1 else 0) * x t = x s -/ simp [-mem_range, a]

lemma Basis.act (B : Basis L n o h) (R) (A : Anti ψ) {s} (a : s ∈ range n) :
    ops R ψ (o s) = ∑ t ∈ range n, ops R (slater h (o t)) (o s) * ψ (o t) := by
  have D : Anti fun α => ψ α - state n o h (fun t => ψ (o t)) α := fun α i j n => by
    --> B : Basis L n✝ o h;  a : s ∈ range n✝;  α : Fin N → ℕ;  i j : Fin N;  n : i ≠ j
    --> ⊢ (fun α => ψ α - state n✝ o h (fun t => ψ (o t)) α) (α ∘ ⇑(Equiv.swap i j)) = -(fun α => ψ α - state n✝ o h (fun t => ψ (o t)) α) α
    simp only [A α i j n, state_anti _ α i j n]; /-> ⊢ -ψ α - -state n✝ o h (fun t => ψ (o t)) α = -(ψ α - state n✝ o h (fun t => ψ (o t)) α) -/ ring
  have e := B.dot D D
  --> e : (Dot.dot L (fun α => ψ α - state n o h (fun t => ψ (o t)) α) fun α => ψ α - state n o h (fun t => ψ (o t)) α) = ↑N.factorial * ∑ s ∈ range n, (ψ (o s) - state n o h (fun t => ψ (o t)) (o s)) * (ψ (o s) - state n o h (fun t => ψ (o t)) (o s))
  rw [sum_eq_zero fun s a => by simp [B.state_at _ a], mul_zero, Dot.dot, sum_mul_self_eq_zero_iff] at e
  --> e : ∀ i ∈ sec N L, ψ i - state n o h (fun t => ψ (o t)) i = 0
  simp only [ops, sum_mul]; symm
  --> ⊢ ∑ t ∈ range n, ∑ x, ∑ i, (if x = i then 0 else op R x i (slater h (o t)) (o s)) * ψ (o t) = ∑ i, ∑ j, if i = j then 0 else op R i j ψ (o s)
  rw [sum_comm]; refine sum_congr rfl fun i _ => ?_
  --> i : Fin N;  x✝ : i ∈ univ
  --> ⊢ ∑ x ∈ range n, ∑ i_1, (if i = i_1 then 0 else op R i i_1 (slater h (o x)) (o s)) * ψ (o x) = …
  rw [sum_comm]; refine sum_congr rfl fun j _ => ?_
  --> j : Fin N;  x✝ : j ∈ univ
  --> ⊢ ∑ x ∈ range n, (if i = j then 0 else op R i j (slater h (o x)) (o s)) * ψ (o x) = …
  split_ifs with n; /-> B : Basis L n✝ o h;  a : s ∈ range n✝;  D : Anti fun α => ψ α - state n✝ o h (fun t => ψ (o t)) α;  e : ∀ i ∈ sec N L, ψ i - state n✝ o h (fun t => ψ (o t)) i = 0;  n : i = j  ⊢ ∑ x ∈ range n✝, 0 * ψ (o x) = 0 -/ · simp
  --> B : Basis L n✝ o h;  a : s ∈ range n✝;  D : Anti fun α => ψ α - state n✝ o h (fun t => ψ (o t)) α
  --> e : ∀ i ∈ sec N L, ψ i - state n✝ o h (fun t => ψ (o t)) i = 0;  n : ¬i = j
  --> ⊢ ∑ x ∈ range n✝, op R i j (slater h (o x)) (o s) * ψ (o x) = op R i j ψ (o s)
  simp only [op, sum_mul]; rw [sum_comm]; refine sum_congr rfl fun c l => ?_
  --> c : ℕ;  l : c ∈ range (o s i + o s j + 1)
  --> ⊢ ∑ x ∈ range n✝, R (o s i + o s j) (o s i) c * slater h (o x) (mv (o s) i j c) * ψ (o x) = R (o s i + o s j) (o s i) c * ψ (mv (o s) i j c)
  rw [sub_eq_zero.1 (e _ (mv_mem n l (B.mem s (mem_range.1 a)))), state, mul_sum]; /-> ⊢ … = ∑ i_1 ∈ range n✝, R (o s i + o s j) (o s i) c * (slater h (o i_1) (mv (o s) i j c) * ψ (o i_1)) -/ simp only [mul_assoc]

def quad (n : ℕ) (M : ℕ → ℕ → ℝ) (x : ℕ → ℝ) : ℝ := ∑ s ∈ range n, x s * ∑ t ∈ range n, M s t * x t

lemma Basis.above (B : Basis L n o h) (e : ℝ) : Above N L e ↔
    ∀ x : ℕ → ℝ, e * ∑ s ∈ range n, x s * x s ≤ quad n (fun s t => ops coul (slater h (o t)) (o s) / 2) x := by
  have k ψ (A : Anti ψ) (x : ℕ → ℝ) (E : ∀ s ∈ range n, ψ (o s) = x s) : e * Dot.dot L ψ ψ ≤ Dot.dot L ψ (ops coul ψ) / 2 ↔
      e * ∑ s ∈ range n, x s * x s ≤ quad n (fun s t => ops coul (slater h (o t)) (o s) / 2) x := by
    rw [B.dot A A, B.dot A (A.ops _), mul_left_comm, mul_div_assoc, mul_le_mul_iff_right₀ (by positivity), sum_div, quad]
    --> ⊢ e * ∑ s ∈ range n, ψ (o s) * ψ (o s) ≤ ∑ i ∈ range n, ψ (o i) * ops coul ψ (o i) / 2 ↔ e * ∑ s ∈ range n, x s * x s ≤ ∑ s ∈ range n, x s * ∑ t ∈ range n, ops coul (slater h (o t)) (o s) / 2 * x t
    congr! 1
    --> ⊢ e * ∑ s ∈ range n, ψ (o s) * ψ (o s) = e * ∑ s ∈ range n, x s * x s
    · congr 1; /-> ⊢ ∑ s ∈ range n, ψ (o s) * ψ (o s) = ∑ s ∈ range n, x s * x s -/ exact sum_congr rfl fun s a => by rw [E s a]
    --> ⊢ ∑ i ∈ range n, ψ (o i) * ops coul ψ (o i) / 2 = ∑ s ∈ range n, x s * ∑ t ∈ range n, ops coul (slater h (o t)) (o s) / 2 * x t
    refine sum_congr rfl fun s a => ?_
    --> s : ℕ;  a : s ∈ range n
    --> ⊢ ψ (o s) * ops coul ψ (o s) / 2 = x s * ∑ t ∈ range n, ops coul (slater h (o t)) (o s) / 2 * x t
    rw [B.act _ A a, E s a, mul_div_assoc, sum_div]; congr 1
    --> ⊢ ∑ i ∈ range n, ops coul (slater h (o i)) (o s) * ψ (o i) / 2 = …
    exact sum_congr rfl fun t b => by rw [E t b]; /-> t : ℕ;  b : t ∈ range n  ⊢ ops coul (slater h (o t)) (o s) * x t / 2 = ops coul (slater h (o t)) (o s) / 2 * x t -/ ring
  exact ⟨fun H x => (k _ (state_anti x) x fun _ => B.state_at x).1 (H _ (state_anti x)),
    fun H ψ A => (k ψ A _ fun _ _ => rfl).2 (H _)⟩

lemma Basis.symm (B : Basis L n o h) {s t} (a : s ∈ range n) (b : t ∈ range n) :
    ops coul (slater h (o t)) (o s) = ops coul (slater h (o s)) (o t) := by
  have k {s} t (a : s ∈ range n) : Dot.dot L (slater h (o s)) (ops coul (slater h (o t))) =
      N.factorial * ops coul (slater h (o t)) (o s) := by
    rw [B.dot (slater_anti _) ((slater_anti _).ops _), sum_congr rfl fun r c => by rw [B.delta c a]]
    --> ⊢ ↑N.factorial * ∑ r ∈ range n, (if r = s then 1 else 0) * ops coul (slater h (o t)) (o r) = …
    simp [-mem_range, a]
  exact mul_left_cancel₀ (by positivity) ((k t a).symm.trans (ops_symm.trans (k s b)))

/-- The least eigenvalue of a symmetric matrix. -/
lemma least_eigenvalue (M : ℕ → ℕ → ℝ) (p : 0 < n) (S : ∀ s < n, ∀ t < n, M s t = M t s) :
    ∃ e : ℝ, (∀ x : ℕ → ℝ, e * ∑ s ∈ range n, x s * x s ≤ quad n M x) ∧
      ∃ x : ℕ → ℝ, 0 < ∑ s ∈ range n, x s * x s ∧ ∀ s ∈ range n, ∑ t ∈ range n, M s t * x t = e * x s := by
  let A : Matrix (Fin n) (Fin n) ℝ := .of fun s t => M s t
  have H : A.IsHermitian := by ext s t; /-> s t : Fin n  ⊢ A.conjTranspose s t = A s t -/ exact S _ t.2 _ s.2
  obtain ⟨k, -, m⟩ := exists_min_image univ H.eigenvalues ⟨⟨0, p⟩, mem_univ _⟩
  --> k : Fin n;  m : ∀ x' ∈ univ, H.eigenvalues k ≤ H.eigenvalues x'
  let b := H.eigenvectorBasis
  have E k (s : Fin n) : ∑ t : Fin n, M s t * b k t = H.eigenvalues k * b k s := congrFun (H.mulVec_eigenvectorBasis k) s
  have P (x y : Fin n → ℝ) : ∑ s, x s * y s = ∑ k, (∑ s, b k s * x s) * ∑ s, b k s * y s := by
    simpa [PiLp.inner_apply, mul_comm] using (b.sum_inner_mul_inner (.toLp 2 x) (.toLp 2 y)).symm
  refine ⟨H.eigenvalues k, fun x => ?_, fun s => if l : s < n then b k ⟨s, l⟩ else 0, ?_, fun s l => ?_⟩
  --> x : ℕ → ℝ  ⊢ H.eigenvalues k * ∑ s ∈ range n, x s * x s ≤ quad n M x
  · simp only [quad, sum_range]; rw [P, P (fun s => x s), mul_sum]
    --> ⊢ ∑ i, H.eigenvalues k * ((∑ s, (b i).ofLp s * x ↑s) * ∑ s, (b i).ofLp s * x ↑s) ≤ ∑ k, (∑ s, (b k).ofLp s * x ↑s) * ∑ s, (b k).ofLp s * ∑ i, M ↑s ↑i * x ↑i
    refine sum_le_sum fun l _ => ?_
    --> l : Fin n;  x✝ : l ∈ univ
    --> ⊢ H.eigenvalues k * ((∑ s, (b l).ofLp s * x ↑s) * ∑ s, (b l).ofLp s * x ↑s) ≤ (∑ s, (b l).ofLp s * x ↑s) * ∑ s, (b l).ofLp s * ∑ i, M ↑s ↑i * x ↑i
    have : ∑ s, b l s * ∑ t : Fin n, M s t * x t = H.eigenvalues l * ∑ s, b l s * x s := by
      simp only [mul_sum, ← mul_assoc, ← E, sum_mul]; rw [sum_comm]
      --> ⊢ ∑ y, ∑ x_1, (b l).ofLp x_1 * M ↑x_1 ↑y * x ↑y = ∑ x_1, ∑ i, M ↑x_1 ↑i * (b l).ofLp i * x ↑x_1
      exact sum_congr rfl fun s _ => sum_congr rfl fun t _ => by rw [S _ t.2 _ s.2]; /-> s : Fin n;  x✝¹ : s ∈ univ;  t : Fin n;  x✝ : t ∈ univ  ⊢ (b l).ofLp t * M ↑s ↑t * x ↑s = M ↑s ↑t * (b l).ofLp t * x ↑s -/ ring
    rw [this]; /-> ⊢ … ≤ (∑ s, (b l).ofLp s * x ↑s) * (H.eigenvalues l * ∑ s, (b l).ofLp s * x ↑s) -/ nlinarith [m l (mem_univ _), mul_self_nonneg (∑ s, b l s * x s)]
  --> ⊢ 0 < ∑ s ∈ range n, (fun s => if l : s < n then (b k).ofLp ⟨s, l⟩ else 0) s * (fun s => if l : s < n then (b k).ofLp ⟨s, l⟩ else 0) s
  · have : ∑ s, b k s * b k s = 1 := by
      simpa [sq] using (EuclideanSpace.norm_sq_eq (b k)).symm
    simp [sum_range, this]
  --> s : ℕ;  l : s ∈ range n
  --> ⊢ ∑ t ∈ range n, M s t * (fun s => if l : s < n then (b k).ofLp ⟨s, l⟩ else 0) t = H.eigenvalues k * (fun s => if l : s < n then (b k).ofLp ⟨s, l⟩ else 0) s
  · simpa [sum_range, mem_range.1 l] using E k ⟨s, mem_range.1 l⟩

end Dot
end

/-! ## The matrices in `Facts` are the whole Coulomb energy below the cut -/
noncomputable section
namespace Dot
open Finset Numerics
attribute [local irreducible] Numerics.N

def det (s : ℕ) : Idx N := fun k => occ s k
lemma key_eq (s : ℕ) : key s = ∑ k, tag (det s k) := sum_range _

theorem basis (F : Facts) {L : ℕ} (l : L < cut) : Basis L (dim L) (fun s => det (start L + s)) tag := by
  obtain ⟨-, -, -, d, o, S, R, -⟩ := F.2.1
  --> d : 0 < dim least;  o : ∀ i < N, occ (start least) i = i
  --> S : ∀ L < cut, ∀ s < dim L, ∑ i ∈ range N, occ (start L + s) i = L ∧ (∀ i < N, ∀ j < i, occ (start L + s) j < occ (start L + s) i) ∧ ∀ t < s, key (start L + s) ≠ key (start L + t)
  --> R : ∀ L < cut - 1, ∀ s < dim L, ∀ i < N, i + 1 < N ∧ occ (start L + s) i + 1 = occ (start L + s) (i + 1) ∨ raised (start L + s) i < dim (L + 1) ∧ ∀ k < N, occ (start (L + 1) + raised (start L + s) i) k = occ (start L + s) k + if k = i then 1 else 0
  refine ⟨fun s h i j k => (S L l s h).2.1 j j.2 i k, fun s h => mem_sec.2 ((sum_range _).symm.trans (S L l s h).1),
    ?_, fun s a t b e => ?_⟩
  swap
  --> s : ℕ;  a : s < dim L;  t : ℕ;  b : t < dim L
  --> e : ∑ k, tag (det (start L + s) k) = ∑ k, tag (det (start L + t) k)  ⊢ s = t
  · simp only [← key_eq] at e
    --> e : key (start L + s) = key (start L + t)
    have := (S L l s a).2.2 t; have := (S L l t b).2.2 s; /-> this✝ : t < s → key (start L + s) ≠ key (start L + t);  this : s < t → key (start L + t) ≠ key (start L + s) -/ omega
  --> ⊢ ∀ β ∈ sec N L, StrictMono β → ∃ s < dim L, det (start L + s) = β
  induction L using Nat.strong_induction_on with | _ L ih =>
  --> ih : ∀ m < L, m < cut → ∀ β ∈ sec N m, StrictMono β → ∃ s < dim m, det (start m + s) = β
  intro β m mono
  --> β : Idx N;  m : β ∈ sec N L;  mono : StrictMono β
  rw [mem_sec] at m
  --> m : ∑ i, β i = L
  by_cases h : ∀ k, β k = k
  --> h : ∀ (k : Fin N), β k = ↑k
  · obtain rfl : least = L := by simp only [least, sum_range, ← m, h]
    --> ⊢ ∃ s < dim least, det (start least + s) = β
    exact ⟨0, d, funext fun k => (o k k.2).trans (h k).symm⟩
  --> h : ¬∀ (k : Fin N), β k = ↑k
  obtain ⟨i, hi, mi⟩ := wellFounded_lt.has_min {k | β k ≠ k} (not_forall.1 h)
  --> i : Fin N;  hi : i ∈ {k | β k ≠ ↑k};  mi : ∀ x ∈ {k | β k ≠ ↑k}, ¬x < i
  have lo (k : Fin N) (h : k < i) : β k = k := by_contra fun n => mi k n h
  have gt : i < β i := lt_of_le_of_ne (not_lt.1 fun h =>
    (mono (show ⟨β i, h.trans i.2⟩ < i from h)).ne (lo _ h)) (Ne.symm hi)
  let γ k := β k - if k = i then 1 else 0
  have e (k : Fin N) : β k = γ k + if k = i then 1 else 0 := by grind
  obtain rfl : ∑ k, γ k + 1 = L := by rw [← m]; /-> ⊢ ∑ k, γ k + 1 = ∑ i, β i -/ simp [e, sum_add_distrib]
  --> ⊢ ∃ s < dim (∑ k, γ k + 1), det (start (∑ k, γ k + 1) + s) = β
  obtain ⟨s, a, b⟩ := ih _ (Nat.lt_succ_self _) (by omega) γ (mem_sec.2 rfl) fun p q h => by
    --> p q : Fin N;  h : p < q  ⊢ γ p < γ q
    have := mono h; have := lo p; /-> this✝ : β p < β q;  this : p < i → β p = ↑p -/ grind
  --> s : ℕ;  a : s < dim (∑ k, γ k);  b : det (start (∑ k, γ k) + s) = γ
  have b (k : Fin N) : occ (start (∑ k, γ k) + s) k = γ k := congrFun b k
  obtain ⟨n, z⟩ | ⟨r, z⟩ := R _ (by omega) s a i i.2
  --> n : ↑i + 1 < N;  z : occ (start (∑ k, γ k) + s) ↑i + 1 = occ (start (∑ k, γ k) + s) (↑i + 1)
  · have := mono (show i < ⟨i + 1, n⟩ from Nat.lt_succ_self _)
    --> this : β i < β ⟨↑i + 1, n⟩
    rw [e, e, ← b, ← b, if_pos rfl, if_neg (by simp [Fin.ext_iff])] at this
    --> this : occ (start (∑ k, γ k) + s) ↑i + 1 < occ (start (∑ k, γ k) + s) ↑⟨↑i + 1, n⟩ + 0
    exact absurd z this.ne
  --> r : raised (start (∑ k, γ k) + s) ↑i < dim (∑ k, γ k + 1)
  --> z : ∀ k < N, occ (start (∑ k, γ k + 1) + raised (start (∑ k, γ k) + s) ↑i) k = occ (start (∑ k, γ k) + s) k + if k = ↑i then 1 else 0
  · exact ⟨_, r, funext fun k => by simp only [det, z k k.2, b, e, Fin.ext_iff]⟩

/-- `entry` for any two-body operator. -/
def ent (R : ℕ → ℕ → ℕ → ℝ) (s t : ℕ) : ℝ := if 2 < apart s t then 0 else ∑ i ∈ range N, ∑ j ∈ range N,
  if i = j ∨ absent t (occ s i) + absent t (occ s j) < apart s t then 0 else ∑ c ∈ range (occ s i + occ s j + 1),
  if key s + tag c + tag (occ s i + occ s j - c) = key t + tag (occ s i) + tag (occ s j) then
    R (occ s i + occ s j) (occ s i) c * (distinct s i j c * (-1) ^ crossings s i j c) else 0

lemma ent_eq (F : Facts) (R) {L s t : ℕ} (l : L < cut) (a : s ∈ range (dim L)) (b : t ∈ range (dim L)) :
    ent R (start L + s) (start L + t) = ops R (slater tag (det (start L + t))) (det (start L + s)) := by
  have B := basis F l
  --> B : Basis L (dim L) (fun s => det (start L + s)) tag
  have m : det (start L + s) ∈ _ := B.mem s (mem_range.1 a)
  --> m : det (start L + s) ∈ sec N L
  have D : Anti fun β : Idx N => slater tag (det (start L + t)) β * (∑ k, absent (start L + t) (β k) : ℕ) :=
    fun α i j n => by simp only [slater_anti _ α i j n, neg_mul, Function.comp,
      Equiv.sum_comp (Equiv.swap i j) fun k => absent (start L + t) (α k)]
  have Z := B.dot D D
  --> Z : (dot L (fun β => slater tag (det (start L + t)) β * ↑(∑ k, absent (start L + t) (β k))) fun β => slater tag (det (start L + t)) β * ↑(∑ k, absent (start L + t) (β k))) = ↑N.factorial * ∑ s ∈ range (dim L), slater tag (det (start L + t)) (det (start L + s)) * ↑(∑ k, absent (start L + t) (det (start L + s) k)) * (slater tag (det (start L + t)) (det (start L + s)) * ↑(∑ k, absent (start L + t) (det (start L + s) k)))
  have own (u : ℕ) (k : Fin N) : absent u (det u k) = 0 := prod_eq_zero (mem_range.2 k.2) (if_pos rfl)
  rw [sum_eq_zero fun r c => by rw [B.delta c b]; split_ifs with h <;> simp [h, own], mul_zero, dot,
    sum_mul_self_eq_zero_iff] at Z
  --> Z : ∀ i ∈ sec N L, slater tag (det (start L + t)) i * ↑(∑ k, absent (start L + t) (i k)) = 0
  generalize start L + t = t at *; generalize start L + s = s at *
  --> a : s✝ ∈ range (dim L);  b : t✝ ∈ range (dim L)
  --> D : Anti fun β => slater tag (det t) β * ↑(∑ k, absent t (β k))
  --> Z : ∀ i ∈ sec N L, slater tag (det t) i * ↑(∑ k, absent t (i k)) = 0;  m : det s ∈ sec N L
  --> ⊢ ent R s t = ops R (slater tag (det t)) (det s)
  have S (i j : Fin N) (c : ℕ) : distinct s i j c * (-1) ^ crossings s i j c = sg (mv (det s) i j c) := by
    have e (k : Fin N) : moved s i j c k = mv (det s) i j c k := by simp only [moved, mv, put, det, Fin.ext_iff]
    simp only [distinct, crossings, prod_range, sum_range, e, ← prod_pow_eq_pow_sum, Nat.cast_prod, ← prod_mul_distrib]
    --> ⊢ (∏ x, ∏ x_1, ↑(if ↑x < ↑x_1 ∧ mv (det s) i j c x = mv (det s) i j c x_1 then 0 else 1) * (-1) ^ if ↑x < ↑x_1 ∧ mv (det s) i j c x_1 < mv (det s) i j c x then 1 else 0) = sg (mv (det s) i j c)
    refine prod_congr rfl fun p _ => prod_congr rfl fun q _ => ?_
    --> p : Fin N;  x✝¹ : p ∈ univ;  q : Fin N;  x✝ : q ∈ univ
    --> ⊢ (↑(if ↑p < ↑q ∧ mv (det s) i j c p = mv (det s) i j c q then 0 else 1) * (-1) ^ if ↑p < ↑q ∧ mv (det s) i j c q < mv (det s) i j c p then 1 else 0) = if p < q then if mv (det s) i j c p < mv (det s) i j c q then 1 else if mv (det s) i j c q < mv (det s) i j c p then -1 else 0 else 1
    split_ifs <;> first | omega | simp
  have A : apart s t = ∑ k, absent t (det s k) := sum_range _
  have one (a : ℕ) : absent t a ≤ 1 := prod_le_one' fun _ _ => by split_ifs <;> omega
  have far (i j : Fin N) (n : i ≠ j) (h : absent t (det s i) + absent t (det s j) < apart s t) :
      op R i j (slater tag (det t)) (det s) = 0 := sum_eq_zero fun c k => by
    --> i j : Fin N;  n : i ≠ j;  h : absent t (det s i) + absent t (det s j) < apart s t;  c : ℕ
    --> k : c ∈ range (det s i + det s j + 1)
    --> ⊢ R (det s i + det s j) (det s i) c * slater tag (det t) (mv (det s) i j c) = 0
    have := sum_mv n (absent t) (det s) c
    --> this : ∑ k, absent t (mv (det s) i j c k) + absent t (det s i) + absent t (det s j) = ∑ k, absent t (det s k) + absent t c + absent t (det s i + det s j - c)
    rw [(mul_eq_zero.1 (Z _ (mv_mem n k m))).resolve_right (Nat.cast_ne_zero.2 (by omega)), mul_zero]
  unfold ent ops; split_ifs with h
  --> h : 2 < apart s t  ⊢ 0 = ∑ i, ∑ j, if i = j then 0 else op R i j (slater tag (det t)) (det s)
  · exact (sum_eq_zero fun i _ => sum_eq_zero fun j _ => ite_eq_left_iff.2 fun n =>
      far i j n (by linarith [one (det s i), one (det s j)])).symm
  --> h : ¬2 < apart s t
  --> ⊢ (∑ i ∈ range N, ∑ j ∈ range N, if i = j ∨ absent t (occ s i) + absent t (occ s j) < apart s t then 0 else ∑ c ∈ range (occ s i + occ s j + 1), if key s + tag c + tag (occ s i + occ s j - c) = key t + tag (occ s i) + tag (occ s j) then R (occ s i + occ s j) (occ s i) c * (↑(distinct s i j c) * (-1) ^ crossings s i j c) else 0) = ∑ i, ∑ j, if i = j then 0 else op R i j (slater tag (det t)) (det s)
  rw [sum_range]; refine sum_congr rfl fun i _ => ?_
  --> i : Fin N;  x✝ : i ∈ univ
  --> ⊢ (∑ j ∈ range N, if ↑i = j ∨ absent t (occ s ↑i) + absent t (occ s j) < apart s t then 0 else ∑ c ∈ range (occ s ↑i + occ s j + 1), if key s + tag c + tag (occ s ↑i + occ s j - c) = key t + tag (occ s ↑i) + tag (occ s j) then R (occ s ↑i + occ s j) (occ s ↑i) c * (↑(distinct s (↑i) j c) * (-1) ^ crossings s (↑i) j c) else 0) = …
  rw [sum_range]; refine sum_congr rfl fun j _ => ?_
  --> j : Fin N;  x✝ : j ∈ univ
  --> ⊢ (if ↑i = ↑j ∨ absent t (occ s ↑i) + absent t (occ s ↑j) < apart s t then 0 else ∑ c ∈ range (occ s ↑i + occ s ↑j + 1), if key s + tag c + tag (occ s ↑i + occ s ↑j - c) = key t + tag (occ s ↑i) + tag (occ s ↑j) then R (occ s ↑i + occ s ↑j) (occ s ↑i) c * (↑(distinct s (↑i) (↑j) c) * (-1) ^ crossings s (↑i) (↑j) c) else 0) = …
  by_cases n : i = j; /-> n : i = j -/ · simp [n]
  --> n : ¬i = j
  simp only [← Fin.ext_iff, n, false_or, if_false]; split_ifs with h
  --> h : absent t (occ s ↑i) + absent t (occ s ↑j) < apart s t
  --> ⊢ 0 = op R i j (slater tag (det t)) (det s)
  · exact (far i j n h).symm
  --> h : ¬absent t (occ s ↑i) + absent t (occ s ↑j) < apart s t
  --> ⊢ (∑ c ∈ range (occ s ↑i + occ s ↑j + 1), …) = …
  refine sum_congr rfl fun c _ => ?_
  --> c : ℕ;  x✝ : c ∈ range (det s i + det s j + 1)
  --> ⊢ (if … then … else 0) = R (det s i + det s j) (det s i) c * slater tag (det t) (mv (det s) i j c)
  have := sum_mv n tag (det s) c
  --> this : ∑ k, tag (mv (det s) i j c k) + tag (det s i) + tag (det s j) = ∑ k, tag (det s k) + tag c + tag (det s i + det s j - c)
  rw [slater, mul_ite, mul_zero, S, key_eq, key_eq]
  --> ⊢ (if ∑ k, tag (det s k) + tag c + tag (occ s ↑i + occ s ↑j - c) = ∑ k, tag (det t k) + tag (occ s ↑i) + tag (occ s ↑j) then … * sg (mv (det s) i j c) else 0) = if ∑ k, tag (mv (det s) i j c k) = ∑ k, tag (det t k) then R (det s i + det s j) (det s i) c * sg (mv (det s) i j c) else 0
  exact if_congr (by simp only [det] at this ⊢; omega) rfl rfl

lemma entry_eq (s t : ℕ) : entry s t = ent coul s t / 2 := rfl
abbrev block (L s t : ℕ) : ℝ := entry (start L + s) (start L + t)

lemma above_iff (F : Facts) {L : ℕ} (l : L < cut) (e : ℝ) :
    Above N L e ↔ ∀ x : ℕ → ℝ, e * ∑ s ∈ range (dim L), x s * x s ≤ quad (dim L) (block L) x := by
  rw [(basis F l).above]; refine forall_congr' fun x => iff_of_eq (congrArg _ ?_)
  --> x : ℕ → ℝ
  --> ⊢ quad (dim L) (fun s t => ops coul (slater tag (det (start L + t))) (det (start L + s)) / 2) x = quad (dim L) (block L) x
  exact sum_congr rfl fun s a => congrArg _ (sum_congr rfl fun t b => by rw [block, entry_eq, ent_eq F _ l a b])

lemma of_psd {n : ℕ} {M : ℕ → ℕ → ℝ} {e : ℝ} (h : psd n fun s t => M s t - if s = t then e else 0) (x : ℕ → ℝ) :
    e * ∑ s ∈ range n, x s * x s ≤ quad n M x := by
  rw [← sub_nonneg, quad, mul_sum, ← sum_sub_distrib]
  --> ⊢ 0 ≤ ∑ x_1 ∈ range n, (x x_1 * ∑ t ∈ range n, M x_1 t * x t - e * (x x_1 * x x_1))
  refine (h x).trans_eq (sum_congr rfl fun s m => ?_)
  --> s : ℕ;  m : s ∈ range n
  --> ⊢ ∑ j ∈ range n, x s * (fun s t => M s t - if s = t then e else 0) s j * x j = x s * ∑ t ∈ range n, M s t * x t - e * (x s * x s)
  simp [mul_sub, sub_mul, -mem_range, m, mul_sum, mul_assoc]; /-> ⊢ x s * (e * x s) = e * (x s * x s) -/ ring

theorem all_above (F : Facts) (L : ℕ) : Above N L (goal L) := by
  obtain ⟨s, b, u, -, -, -, -, P⟩ := F.2.1
  --> s : Numerics.slope ≤ spring;  b : best < cut
  --> u : upper ≤ ↑N * offset + (spring - Numerics.slope) * ↑cut + spring * ↑N
  --> P : ∀ L < cut, psd (dim L) fun s t => entry (start L + s) (start L + t) - if s = t then goal L else 0
  by_cases l : L < cut
  --> l : L < cut
  · exact (above_iff F l _).2 (of_psd (P L l))
  --> l : ¬L < cut
  refine (line F L).mono ?_
  --> ⊢ goal L ≤ ↑N * offset - Numerics.slope * ↑L
  rw [goal, if_neg (by omega)]
  --> ⊢ upper - spring * (↑L + ↑N) ≤ ↑N * offset - Numerics.slope * ↑L
  linarith [mul_le_mul_of_nonneg_left (Nat.cast_le (α := ℝ).2 (not_lt.1 l)) (sub_nonneg.2 s)]

theorem from_blocks (F : Facts) {b : ℝ} (h : b ≤ lower ∧ b ≤ upper) : Claim b :=
  (claim_N b).2 fun L => (all_above F L).mono (by unfold goal; /-> ⊢ b - spring * (↑L + ↑N) ≤ (if L = best then lower else upper) - spring * (↑L + ↑N) -/ split_ifs <;> linarith [h.1, h.2])

end Dot
end

/-! ## The ground-state energy is an eigenvalue of the block `L = best` -/
namespace Dot
open Finset Numerics
attribute [local irreducible] Numerics.N

theorem ground (F : Facts) : ∃ E : ℝ, lower ≤ E ∧ E < upper ∧ (∀ b, Claim b ↔ b ≤ E) ∧
    ∃ x : ℕ → ℝ, 0 < ∑ s ∈ range (dim best), x s * x s ∧ ∀ s ∈ range (dim best),
      ∑ t ∈ range (dim best), block best t s * x t = (E - spring * (best + N)) * x s := by
  have l : best < cut := F.2.1.2.1
  have T : quad (dim best) (block best) trial < _ := F.2.2.1
  --> T : quad (dim best) (block best) trial < (upper - spring * (↑best + ↑N)) * ∑ s ∈ range (dim best), trial s * trial s
  have S : ∀ s < dim best, ∀ t < dim best, block best s t = block best t s := fun s a t b => by
    --> s : ℕ;  a : s < dim best;  t : ℕ;  b : t < dim best  ⊢ block best s t = block best t s
    rw [← mem_range] at a b
    --> a : s ∈ range (dim best);  b : t ∈ range (dim best)
    rw [block, block, entry_eq, entry_eq, ent_eq F _ l a b, ent_eq F _ l b a, (basis F l).symm a b]
  obtain ⟨e, m, x, p, X⟩ := least_eigenvalue _ (Nat.pos_of_ne_zero fun h => by simp [h, quad] at T) S
  --> e : ℝ;  m : ∀ (x : ℕ → ℝ), e * ∑ s ∈ range (dim best), x s * x s ≤ quad (dim best) (block best) x
  --> x : ℕ → ℝ;  p : 0 < ∑ s ∈ range (dim best), x s * x s
  --> X : ∀ s ∈ range (dim best), ∑ t ∈ range (dim best), block best s t * x t = e * x s
  have K {f : ℝ} (h : Above N best f) : f ≤ e := by
    refine le_of_mul_le_mul_right (((above_iff F l f).1 h x).trans_eq ?_) p
    --> ⊢ quad (dim best) (block best) x = e * ∑ s ∈ range (dim best), x s * x s
    rw [mul_sum]; /-> ⊢ quad (dim best) (block best) x = ∑ i ∈ range (dim best), e * (x i * x i) -/ exact sum_congr rfl fun s a => by rw [X s a]; /-> s : ℕ;  a : s ∈ range (dim best)  ⊢ x s * (e * x s) = e * (x s * x s) -/ ring
  have lo := K (all_above F best)
  --> lo : goal best ≤ e
  rw [goal, if_pos rfl] at lo
  --> lo : lower - spring * (↑best + ↑N) ≤ e
  have hi := lt_of_mul_lt_mul_right ((m trial).trans_lt T) (sum_nonneg fun _ _ => mul_self_nonneg _)
  --> hi : e < upper - spring * (↑best + ↑N)
  refine ⟨e + spring * (best + N), by linarith, by linarith, fun b => (claim_N b).trans
    ⟨fun h => by linarith [K (h best)], fun h L => ?_⟩, x, p, fun s a => ?_⟩
  --> b : ℝ;  h : b ≤ e + spring * (↑best + ↑N);  L : ℕ  ⊢ Above N L (b - spring * (↑L + ↑N))
  · by_cases k : L = best
    --> k : L = best
    · rw [k]; /-> ⊢ Above N best (b - spring * (↑best + ↑N)) -/ exact ((above_iff F l e).2 m).mono (by linarith)
    --> k : ¬L = best
    · exact (all_above F L).mono (by rw [goal, if_neg k]; /-> ⊢ b - spring * (↑L + ↑N) ≤ upper - spring * (↑L + ↑N) -/ linarith)
  --> s : ℕ;  a : s ∈ range (dim best)
  --> ⊢ ∑ t ∈ range (dim best), block best t s * x t = (e + spring * (↑best + ↑N) - spring * (↑best + ↑N)) * x s
  · rw [add_sub_cancel_right, ← X s a]
    --> ⊢ ∑ t ∈ range (dim best), block best t s * x t = ∑ t ∈ range (dim best), block best s t * x t
    exact sum_congr rfl fun t b => by rw [S s (mem_range.1 a) t (mem_range.1 b)]

theorem from_ground (F : Facts) {a b : ℝ} (h : a ≤ lower ∧ upper ≤ b) : Claim a ∧ ¬Claim b := by
  obtain ⟨E, lo, hi, C, -⟩ := ground F
  --> E : ℝ;  lo : lower ≤ E;  hi : E < upper;  C : ∀ (b : ℝ), Claim b ↔ b ≤ E
  rw [C, C, not_le]; /-> ⊢ a ≤ E ∧ E < b -/ exact ⟨h.1.trans lo, hi.trans_le h.2⟩

end Dot

/-! ## Long arithmetic in the kernel: `√π`, and the least root of a polynomial -/
noncomputable section
namespace Dot
open Finset Real

/-- The first `2 * m` terms of the series for `arctan (1 / x)`. -/
def atanSum (x m : ℕ) : ℝ := ∑ i ∈ range (2 * m), (-1) ^ i * ((x : ℝ)⁻¹ ^ (2 * i + 1) / (2 * i + 1 : ℕ))

/-- Pairs of terms, one at a time, as a fraction. Here `X = x ^ 4`, `u = x ^ 2 - 1` and `v = 2 * x ^ 2`. -/
def run (X u v a c : ℕ) : ℕ × ℕ :=
  c.rec (nat_lit 0, nat_lit 1) fun k r => r.rec fun n d =>
    let o := Nat.add a (Nat.mul (nat_lit 4) k)
    let q := Nat.mul o (Nat.add o (nat_lit 2))
    (Nat.add (Nat.mul n (Nat.mul q X)) (Nat.mul (Nat.add (Nat.mul o u) v) d), Nat.mul d q)

/-- Binary splitting. -/
def tree (X u v c e : ℕ) : ℕ → ℕ × ℕ :=
  e.rec (fun a => run X u v a c) fun e f a =>
    (f a).rec fun n d => (f (Nat.add a (Nat.shiftLeft (Nat.mul (nat_lit 4) c) e))).rec fun n' d' =>
      (Nat.add (Nat.mul n (Nat.mul d' (Nat.pow X (Nat.shiftLeft c e)))) (Nat.mul n' d), Nat.mul d d')

def Part (x a l : ℕ) (r : ℕ × ℕ) : Prop :=
  0 < r.2 ∧ (r.1 : ℝ) * x = r.2 * (x ^ 4) ^ (a + l) * (atanSum x (a + l) - atanSum x a)

lemma tree_spec {x : ℕ} (hx : 1 < x) (c e a : ℕ) :
    Part x a (c * 2 ^ e) (tree (x ^ 4) (x ^ 2 - 1) (2 * x ^ 2) c e (4 * a + 1)) := by
  induction e generalizing a with
  | zero =>
    --> ⊢ Part x a (c * 2 ^ 0) (tree (x ^ 4) (x ^ 2 - 1) (2 * x ^ 2) c 0 (4 * a + 1))
    rw [pow_zero, mul_one]
    --> ⊢ Part x a c (tree (x ^ 4) (x ^ 2 - 1) (2 * x ^ 2) c 0 (4 * a + 1))
    induction c with
    --> ⊢ Part x a 0 (tree (x ^ 4) (x ^ 2 - 1) (2 * x ^ 2) 0 0 (4 * a + 1))
    | zero => simp [Part, tree, run]
    | succ k ih =>
      --> k : ℕ;  ih : Part x a k (tree (x ^ 4) (x ^ 2 - 1) (2 * x ^ 2) k 0 (4 * a + 1))
      --> ⊢ Part x a (k + 1) (tree (x ^ 4) (x ^ 2 - 1) (2 * x ^ 2) (k + 1) 0 (4 * a + 1))
      set r := tree _ _ _ k 0 _
      change Part _ _ _ (r.1 * ((4 * a + 1 + 4 * k) * (4 * a + 1 + 4 * k + 2) * x ^ 4) +
        ((4 * a + 1 + 4 * k) * (x ^ 2 - 1) + 2 * x ^ 2) * r.2, r.2 * ((4 * a + 1 + 4 * k) * (4 * a + 1 + 4 * k + 2)))
      --> ⊢ Part x a (k + 1) (r.1 * ((4 * a + 1 + 4 * k) * (4 * a + 1 + 4 * k + 2) * x ^ 4) + ((4 * a + 1 + 4 * k) * (x ^ 2 - 1) + 2 * x ^ 2) * r.2, r.2 * ((4 * a + 1 + 4 * k) * (4 * a + 1 + 4 * k + 2)))
      refine ⟨Nat.mul_pos ih.1 (by positivity), ?_⟩
      --> ⊢ ↑….1 * ↑x = ↑(r.1 * ((4 * a + 1 + 4 * k) * (4 * a + 1 + 4 * k + 2) * x ^ 4) + ((4 * a + 1 + 4 * k) * (x ^ 2 - 1) + 2 * x ^ 2) * r.2, r.2 * ((4 * a + 1 + 4 * k) * (4 * a + 1 + 4 * k + 2))).2 * (↑x ^ 4) ^ (a + (k + 1)) * (atanSum x (a + (k + 1)) - atanSum x a)
      have x0 : (x : ℝ) ≠ 0 := by positivity
      have s m : atanSum x (m + 1) = atanSum x m + (1 / x / (4 * m + 1) - 1 / x ^ 3 / (4 * m + 3)) / (x ^ 4) ^ m := by
        rw [atanSum, Nat.mul_succ, sum_range_succ, sum_range_succ, ← atanSum, pow_succ (-1 : ℝ), pow_mul]
        --> ⊢ atanSum x m + ((-1) ^ 2) ^ m * ((↑x)⁻¹ ^ (2 * (2 * m) + 1) / ↑(2 * (2 * m) + 1)) + ((-1) ^ 2) ^ m * -1 * ((↑x)⁻¹ ^ (2 * (2 * m + 1) + 1) / ↑(2 * (2 * m + 1) + 1)) = …
        simp; field_simp; ring
      push_cast [Nat.one_le_pow 2 x (by omega)]
      --> ⊢ (↑r.1 * ((4 * ↑a + 1 + 4 * ↑k) * (4 * ↑a + 1 + 4 * ↑k + 2) * ↑x ^ 4) + ((4 * ↑a + 1 + 4 * ↑k) * (↑x ^ 2 - 1) + 2 * ↑x ^ 2) * ↑r.2) * ↑x = ↑r.2 * ((4 * ↑a + 1 + 4 * ↑k) * (4 * ↑a + 1 + 4 * ↑k + 2)) * (↑x ^ 4) ^ (a + (k + 1)) * …
      rw [← add_assoc, s, (eq_div_iff x0).2 ih.2]; push_cast; field_simp; ring
  | succ e ih =>
    --> ih : ∀ (a : ℕ), Part x a (c * 2 ^ e) (tree (x ^ 4) (x ^ 2 - 1) (2 * x ^ 2) c e (4 * a + 1))
    --> ⊢ Part x a (c * 2 ^ (e + 1)) (tree (x ^ 4) (x ^ 2 - 1) (2 * x ^ 2) c (e + 1) (4 * a + 1))
    have h := ih a; have k := ih (a + c * 2 ^ e)
    --> h : Part x a (c * 2 ^ e) (tree (x ^ 4) (x ^ 2 - 1) (2 * x ^ 2) c e (4 * a + 1))
    --> k : Part x (a + c * 2 ^ e) (c * 2 ^ e) (tree (x ^ 4) (x ^ 2 - 1) (2 * x ^ 2) c e (4 * (a + c * 2 ^ e) + 1))
    rw [show 4 * (a + c * 2 ^ e) + 1 = 4 * a + 1 + (4 * c) <<< e by rw [Nat.shiftLeft_eq]; ring] at k
    --> k : Part x (a + c * 2 ^ e) (c * 2 ^ e) (tree (x ^ 4) (x ^ 2 - 1) (2 * x ^ 2) c e (4 * a + 1 + (4 * c) <<< e))
    set r := tree _ _ _ c e (4 * a + 1); set s := tree _ _ _ c e (4 * a + 1 + _)
    change Part _ _ _ (r.1 * (s.2 * (x ^ 4) ^ (c <<< e)) + s.1 * r.2, r.2 * s.2)
    --> ⊢ Part x a (c * 2 ^ (e + 1)) (r.1 * (s.2 * (x ^ 4) ^ (c <<< e)) + s.1 * r.2, r.2 * s.2)
    refine ⟨Nat.mul_pos h.1 k.1, ?_⟩
    --> ⊢ ↑….1 * ↑x = ↑(r.1 * (s.2 * (x ^ 4) ^ (c <<< e)) + s.1 * r.2, r.2 * s.2).2 * (↑x ^ 4) ^ (a + c * 2 ^ (e + 1)) * (atanSum x (a + c * 2 ^ (e + 1)) - atanSum x a)
    rw [show a + c * 2 ^ (e + 1) = a + c * 2 ^ e + c * 2 ^ e by ring, Nat.shiftLeft_eq]; push_cast
    --> ⊢ (↑r.1 * (↑s.2 * (↑x ^ 4) ^ (c * 2 ^ e)) + ↑s.1 * ↑r.2) * ↑x = ↑r.2 * ↑s.2 * (↑x ^ 4) ^ (a + c * 2 ^ e + c * 2 ^ e) * (atanSum x (a + c * 2 ^ e + c * 2 ^ e) - atanSum x a)
    linear_combination s.2 * ((x : ℝ) ^ 4) ^ (c * 2 ^ e) * h.2 + r.2 * k.2

def atanFix (x c e p : ℕ) : ℕ := (tree (x ^ 4) (x ^ 2 - 1) (2 * x ^ 2) c e 1).rec fun n d =>
  (n * x) <<< p / (d * (x ^ 4) ^ (c * 2 ^ e))

lemma div_bounds (a : ℕ) (b : ℕ) : ((a / b : ℕ) : ℝ) ≤ a / b ∧ (a / b : ℝ) < (a / b : ℕ) + 1 :=
  ⟨Nat.cast_div_le, by rw [← Nat.floor_div_eq_div (K := ℝ)]; exact Nat.lt_floor_add_one _⟩

lemma atanFix_spec {x c e p : ℕ} (hx : 1 < x) (h : 2 ^ p ≤ (x ^ 4) ^ (c * 2 ^ e)) :
    atanFix x c e p ≤ 2 ^ p * arctan (x : ℝ)⁻¹ ∧ 2 ^ p * arctan (x : ℝ)⁻¹ ≤ atanFix x c e p + 2 := by
  obtain ⟨d, s⟩ := tree_spec hx c e 0
  --> d : 0 < (tree (x ^ 4) (x ^ 2 - 1) (2 * x ^ 2) c e (4 * 0 + 1)).2
  --> s : ↑(tree (x ^ 4) (x ^ 2 - 1) (2 * x ^ 2) c e (4 * 0 + 1)).1 * ↑x = ↑(tree (x ^ 4) (x ^ 2 - 1) (2 * x ^ 2) c e (4 * 0 + 1)).2 * (↑x ^ 4) ^ (0 + c * 2 ^ e) * (atanSum x (0 + c * 2 ^ e) - atanSum x 0)
  set r := tree _ _ _ c e _
  rw [show atanFix x c e p = (r.1 * x) <<< p / (r.2 * (x ^ 4) ^ (c * 2 ^ e)) from rfl]
  --> ⊢ ↑((r.1 * x) <<< p / (r.2 * (x ^ 4) ^ (c * 2 ^ e))) ≤ 2 ^ p * arctan (↑x)⁻¹ ∧ 2 ^ p * arctan (↑x)⁻¹ ≤ ↑((r.1 * x) <<< p / (r.2 * (x ^ 4) ^ (c * 2 ^ e))) + 2
  generalize c * 2 ^ e = m at *
  --> m : ℕ;  h : 2 ^ p ≤ (x ^ 4) ^ m
  --> s : ↑r.1 * ↑x = ↑r.2 * (↑x ^ 4) ^ (0 + m) * (atanSum x (0 + m) - atanSum x 0)
  --> ⊢ ↑((r.1 * x) <<< p / (r.2 * (x ^ 4) ^ m)) ≤ 2 ^ p * arctan (↑x)⁻¹ ∧ 2 ^ p * arctan (↑x)⁻¹ ≤ ↑((r.1 * x) <<< p / (r.2 * (x ^ 4) ^ m)) + 2
  have x1 : (x : ℝ)⁻¹ < 1 := inv_lt_one_of_one_lt₀ (by exact_mod_cast hx)
  have t := (hasSum_arctan (x := (x : ℝ)⁻¹) (by simpa using x1)).tendsto_sum_nat
  --> t : Filter.Tendsto (fun n => ∑ i ∈ range n, (-1) ^ i * (↑x)⁻¹ ^ (2 * i + 1) / ↑(2 * i + 1)) Filter.atTop (nhds (arctan (↑x)⁻¹))
  simp only [mul_div_assoc] at t
  --> t : Filter.Tendsto (fun n => ∑ x_1 ∈ range n, (-1) ^ x_1 * ((↑x)⁻¹ ^ (2 * x_1 + 1) / ↑(2 * x_1 + 1))) Filter.atTop (nhds (arctan (↑x)⁻¹))
  have a : Antitone fun i : ℕ => (x : ℝ)⁻¹ ^ (2 * i + 1) / (2 * i + 1 : ℕ) := fun i j l =>
    div_le_div₀ (by positivity) (pow_le_pow_of_le_one (by positivity) x1.le (by omega)) (by positivity) (by gcongr)
  have lo := a.alternating_series_le_tendsto t m
  --> lo : ∑ i ∈ range (2 * m), (-1) ^ i * ((↑x)⁻¹ ^ (2 * i + 1) / ↑(2 * i + 1)) ≤ arctan (↑x)⁻¹
  have hi := a.tendsto_le_alternating_series t m
  --> hi : arctan (↑x)⁻¹ ≤ ∑ i ∈ range (2 * m + 1), (-1) ^ i * ((↑x)⁻¹ ^ (2 * i + 1) / ↑(2 * i + 1))
  rw [sum_range_succ, pow_mul, neg_one_sq, one_pow, one_mul] at hi; rw [← atanSum] at lo hi
  --> lo : atanSum x m ≤ arctan (↑x)⁻¹
  --> hi : arctan (↑x)⁻¹ ≤ atanSum x m + (↑x)⁻¹ ^ (2 * (2 * m) + 1) / ↑(2 * (2 * m) + 1)
  have b := div_bounds ((r.1 * x) <<< p) (r.2 * (x ^ 4) ^ m)
  --> b : ↑((r.1 * x) <<< p / (r.2 * (x ^ 4) ^ m)) ≤ ↑((r.1 * x) <<< p) / ↑(r.2 * (x ^ 4) ^ m) ∧ ↑((r.1 * x) <<< p) / ↑(r.2 * (x ^ 4) ^ m) < ↑((r.1 * x) <<< p / (r.2 * (x ^ 4) ^ m)) + 1
  rw [show (((r.1 * x) <<< p : ℕ) : ℝ) / (r.2 * (x ^ 4) ^ m : ℕ) = 2 ^ p * atanSum x m by
    rw [Nat.shiftLeft_eq]; push_cast; rw [s, show atanSum x 0 = 0 by simp [atanSum]]; simp; field_simp] at b
  --> b : … ≤ 2 ^ p * atanSum x m ∧ 2 ^ p * atanSum x m < …
  have : 2 ^ p * ((x : ℝ)⁻¹ ^ (2 * (2 * m) + 1) / (2 * (2 * m) + 1 : ℕ)) ≤ 1 := by
    refine le_trans (mul_le_mul (show (2 : ℝ) ^ p ≤ (x ^ 4) ^ m by exact_mod_cast h)
      (div_le_self (by positivity) (by simp)) (by positivity) (by positivity)) (le_trans (le_of_eq ?_) x1.le)
    --> ⊢ (↑x ^ 4) ^ m * (↑x)⁻¹ ^ (2 * (2 * m) + 1) = (↑x)⁻¹
    rw [inv_pow]; field_simp; /-> ⊢ ↑x * (↑x ^ 4) ^ m = ↑x ^ (2 * (2 * m) + 1) -/ ring
  have P : (0 : ℝ) < 2 ^ p := by positivity
  constructor <;> nlinarith [b.1, b.2]

/-- Horner's rule with alternating signs: `c k - y * (c (k - 1) - y * (... c 0))`. -/
def horner (c : ℕ → ℕ) (y : ℝ) : ℕ → ℝ
  | 0 => c 0
  | k + 1 => c (k + 1) - y * horner c y k

/-- A centre and radius for `x`, in fixed point with `p` bits. -/
def Ball (p : ℕ) (x : ℝ) (b : ℤ × ℕ) : Prop := |2 ^ p * x - b.1| ≤ b.2
def bmul (p : ℕ) (a b : ℤ × ℕ) : ℤ × ℕ := a.rec fun u e => b.rec fun v f =>
  ((u * v) >>> p, (u.natAbs * f + e * v.natAbs + e * f) >>> p + 2)
def bpow (p Y j : ℕ) : ℤ × ℕ := j.rec ((2 ^ p : ℕ), 0) fun _ r => bmul p r (-Y, 0)
def bsum (p Y : ℕ) (d : ℕ → ℕ) (r : ℤ × ℕ) (n : ℕ) : ℤ × ℕ :=
  n.rec r fun j s => s.rec fun u e => (bpow p Y j).rec fun v f => (u + d j * v, e + d j * f)
/-- Paterson and Stockmeyer's rule, twelve terms at a time, which needs few long products. -/
def bpoly (p Y i : ℕ) : (ℕ → ℕ) → ℤ × ℕ :=
  i.rec (fun _ => (0, 0)) fun _ f d => bsum p Y d (bmul p (bpow p Y 12) (f fun j => d (12 + j))) 12
def residual (c : ℕ → ℕ) (Y p k : ℕ) : ℕ :=
  (bpoly p Y (k / 12 + 1) fun j => if j ≤ k then c (k - j) else 0).rec fun v e => v.natAbs + e

lemma Ball.mul {p : ℕ} {x y : ℝ} {a b : ℤ × ℕ} (h : Ball p x a) (k : Ball p y b) : Ball p (x * y) (bmul p a b) := by
  obtain ⟨u, e⟩ := a; obtain ⟨v, f⟩ := b
  --> u : ℤ;  e : ℕ;  h : Ball p x (u, e);  v : ℤ;  f : ℕ;  k : Ball p y (v, f)
  --> ⊢ Ball p (x * y) (bmul p (u, e) (v, f))
  simp only [Ball, bmul, Int.shiftRight_eq_div_pow, Nat.shiftRight_eq_div_pow] at *
  --> h : |2 ^ p * x - ↑u| ≤ ↑e;  k : |2 ^ p * y - ↑v| ≤ ↑f
  --> ⊢ |2 ^ p * (x * y) - ↑(u * v / ↑(2 ^ p))| ≤ ↑((u.natAbs * f + e * v.natAbs + e * f) / 2 ^ p + 2)
  have r := (div_bounds (u.natAbs * f + e * v.natAbs + e * f) (2 ^ p)).2
  --> r : ↑(u.natAbs * f + e * v.natAbs + e * f) / ↑(2 ^ p) < ↑((u.natAbs * f + e * v.natAbs + e * f) / 2 ^ p) + 1
  have c : |(u * v / 2 ^ p : ℝ) - (u * v / (2 ^ p : ℕ) : ℤ)| ≤ 1 := by
    rw [← Int.floor_intCast (R := ℝ) (u * v), ← Int.floor_div_natCast]; push_cast
    --> ⊢ |↑u * ↑v / 2 ^ p - ↑⌊↑u * ↑v / 2 ^ p⌋| ≤ 1
    exact (Int.abs_fract.trans_lt (Int.fract_lt_one _)).le
  have m : |2 ^ p * (x * y) - u * v / 2 ^ p| ≤ (u.natAbs * f + e * v.natAbs + e * f : ℕ) / (2 ^ p : ℕ) := by
    rw [show 2 ^ p * (x * y) - u * v / 2 ^ p =
      (u * (2 ^ p * y - v) + (2 ^ p * x - u) * v + (2 ^ p * x - u) * (2 ^ p * y - v)) / 2 ^ p by field_simp; /-> ⊢ (2 ^ p) ^ 2 * x * y - ↑u * ↑v = ↑u * (2 ^ p * y - ↑v) + ↑v * (2 ^ p * x - ↑u) + (2 ^ p * y - ↑v) * (2 ^ p * x - ↑u) -/ ring,
      abs_div, abs_pow, abs_two]
    --> ⊢ |↑u * (2 ^ p * y - ↑v) + (2 ^ p * x - ↑u) * ↑v + (2 ^ p * x - ↑u) * (2 ^ p * y - ↑v)| / 2 ^ p ≤ …
    push_cast [Nat.cast_natAbs]; gcongr ?_ / _
    --> ⊢ … ≤ |↑u| * ↑f + ↑e * |↑v| + ↑e * ↑f
    refine (abs_add_three _ _ _).trans ?_
    --> ⊢ |↑u * (2 ^ p * y - ↑v)| + |(2 ^ p * x - ↑u) * ↑v| + |(2 ^ p * x - ↑u) * (2 ^ p * y - ↑v)| ≤ |↑u| * ↑f + ↑e * |↑v| + ↑e * ↑f
    simp only [abs_mul]; /-> ⊢ |↑u| * |2 ^ p * y - ↑v| + |2 ^ p * x - ↑u| * |↑v| + |2 ^ p * x - ↑u| * |2 ^ p * y - ↑v| ≤ |↑u| * ↑f + ↑e * |↑v| + ↑e * ↑f -/ gcongr
  rw [Nat.cast_add _ 2, Nat.cast_ofNat]; /-> ⊢ |2 ^ p * (x * y) - ↑(u * v / ↑(2 ^ p))| ≤ ↑((u.natAbs * f + e * v.natAbs + e * f) / 2 ^ p) + 2 -/ linarith [(abs_sub_le _ _ _).trans (add_le_add m c)]

lemma residual_spec (c : ℕ → ℕ) (k : ℕ) {Y p : ℕ} {z : ℝ} (hz : Y = 2 ^ p * z) :
    |2 ^ p * horner c z k| ≤ residual c Y p k := by
  have P (j : ℕ) : Ball p ((-z) ^ j) (bpow p Y j) := by
    induction j with
    --> ⊢ Ball p ((-z) ^ 0) (bpow p Y 0)
    | zero => simp [Ball, bpow]
    --> ih : Ball p ((-z) ^ j) (bpow p Y j)  ⊢ Ball p ((-z) ^ (j + 1)) (bpow p Y (j + 1))
    | succ j ih => rw [pow_succ]; /-> ⊢ Ball p ((-z) ^ j * -z) (bpow p Y (j + 1)) -/ exact ih.mul (b := (-Y, 0)) (by simp [Ball, hz])
  have S (d : ℕ → ℕ) {x r} (h : Ball p x r) (n : ℕ) : Ball p (∑ j ∈ range n, d j * (-z) ^ j + x) (bsum p Y d r n) := by
    induction n with
    --> ⊢ Ball p (∑ j ∈ range 0, ↑(d j) * (-z) ^ j + x) (bsum p Y d r 0)
    | zero => rwa [sum_range_zero, zero_add]
    | succ n ih =>
      --> ih : Ball p (∑ j ∈ range n, ↑(d j) * (-z) ^ j + x) (bsum p Y d r n)
      --> ⊢ Ball p (∑ j ∈ range (n + 1), ↑(d j) * (-z) ^ j + x) (bsum p Y d r (n + 1))
      change Ball _ _ ((bsum p Y d r n).1 + d n * (bpow p Y n).1, (bsum p Y d r n).2 + d n * (bpow p Y n).2)
      --> ⊢ Ball p … ((bsum p Y d r n).1 + ↑(d n) * (bpow p Y n).1, (bsum p Y d r n).2 + d n * (bpow p Y n).2)
      have q := abs_le.1 (P n); have o := (d n).cast_nonneg (α := ℝ)
      --> q : -↑(bpow p Y n).2 ≤ 2 ^ p * (-z) ^ n - ↑(bpow p Y n).1 ∧ 2 ^ p * (-z) ^ n - ↑(bpow p Y n).1 ≤ ↑(bpow p Y n).2
      --> o : 0 ≤ ↑(d n)
      rw [Ball, abs_le] at ih ⊢; rw [sum_range_succ]; push_cast
      --> ih : -↑(bsum p Y d r n).2 ≤ 2 ^ p * … - ↑(bsum p Y d r n).1 ∧ 2 ^ p * (∑ j ∈ range n, ↑(d j) * (-z) ^ j + x) - ↑(bsum p Y d r n).1 ≤ ↑(bsum p Y d r n).2
      --> ⊢ -(↑(bsum p Y d r n).2 + ↑(d n) * ↑(bpow p Y n).2) ≤ 2 ^ p * (∑ x ∈ range n, ↑(d x) * (-z) ^ x + ↑(d n) * (-z) ^ n + x) - (↑(bsum p Y d r n).1 + ↑(d n) * ↑(bpow p Y n).1) ∧ 2 ^ p * (∑ x ∈ range n, ↑(d x) * (-z) ^ x + ↑(d n) * (-z) ^ n + x) - (↑(bsum p Y d r n).1 + ↑(d n) * ↑(bpow p Y n).1) ≤ ↑(bsum p Y d r n).2 + ↑(d n) * ↑(bpow p Y n).2
      constructor <;> linarith [mul_le_mul_of_nonneg_left q.1 o, mul_le_mul_of_nonneg_left q.2 o]
  have Q (i : ℕ) (d : ℕ → ℕ) : Ball p (∑ j ∈ range (12 * i), d j * (-z) ^ j) (bpoly p Y i d) := by
    induction i generalizing d with
    --> ⊢ Ball p (∑ j ∈ range (12 * 0), ↑(d j) * (-z) ^ j) (bpoly p Y 0 d)
    | zero => simp [Ball, bpoly]
    | succ i ih =>
      --> ih : ∀ (d : ℕ → ℕ), Ball p (∑ j ∈ range (12 * i), ↑(d j) * (-z) ^ j) (bpoly p Y i d)
      --> ⊢ Ball p (∑ j ∈ range (12 * (i + 1)), ↑(d j) * (-z) ^ j) (bpoly p Y (i + 1) d)
      rw [Nat.mul_succ, add_comm _ 12, sum_range_add]
      --> ⊢ Ball p (∑ x ∈ range 12, ↑(d x) * (-z) ^ x + ∑ x ∈ range (12 * i), ↑(d (12 + x)) * (-z) ^ (12 + x)) (bpoly p Y (i + 1) d)
      simp only [pow_add, mul_left_comm _ ((-z) ^ 12), ← mul_sum]
      --> ⊢ Ball p (∑ x ∈ range 12, ↑(d x) * (-z) ^ x + (-z) ^ 12 * ∑ i ∈ range (12 * i), ↑(d (12 + i)) * (-z) ^ i) (bpoly p Y (i + 1) d)
      exact S d ((P 12).mul (ih fun j => d (12 + j))) 12
  have H (k : ℕ) : horner c z k = ∑ j ∈ range (k + 1), c (k - j) * (-z) ^ j := by
    induction k with
    --> ⊢ horner c z 0 = ∑ j ∈ range (0 + 1), ↑(c (0 - j)) * (-z) ^ j
    | zero => simp [horner]
    --> ih : horner c z k = ∑ j ∈ range (k + 1), ↑(c (k - j)) * (-z) ^ j
    --> ⊢ horner c z (k + 1) = ∑ j ∈ range (k + 1 + 1), ↑(c (k + 1 - j)) * (-z) ^ j
    | succ k ih => rw [horner, ih, sum_range_succ' _ (k + 1)]; simp [pow_succ, ← mul_assoc, ← sum_mul]; /-> ⊢ ↑(c (k + 1)) - z * ∑ j ∈ range (k + 1), ↑(c (k - j)) * (-z) ^ j = -((∑ i ∈ range (k + 1), ↑(c (k - i)) * (-z) ^ i) * z) + ↑(c (k + 1)) -/ ring
  have q := Q (k / 12 + 1) fun j => if j ≤ k then c (k - j) else 0
  --> q : Ball p (∑ j ∈ range (12 * (k / 12 + 1)), ↑(if j ≤ k then c (k - j) else 0) * (-z) ^ j) (bpoly p Y (k / 12 + 1) fun j => if j ≤ k then c (k - j) else 0)
  rw [← sum_subset_zero_on_sdiff (s₁ := range (k + 1)) (f := fun j => c (k - j) * (-z) ^ j) (range_mono (by omega))
    (fun j h => by rw [if_neg (by simp at h; omega)]; simp) (fun j h => by rw [if_pos (mem_range_succ_iff.1 h)]), ← H] at q
  --> q : Ball p (horner c z k) (bpoly p Y (k / 12 + 1) fun j => if j ≤ k then c (k - j) else 0)
  unfold residual; generalize bpoly _ _ _ _ = b at q ⊢; obtain ⟨v, e⟩ := b
  --> v : ℤ;  e : ℕ;  q : Ball p (horner c z k) (v, e)
  --> ⊢ |2 ^ p * horner c z k| ≤ ↑(Prod.rec (fun v e => v.natAbs + e) (v, e))
  push_cast [Nat.cast_natAbs]; /-> ⊢ |2 ^ p * horner c z k| ≤ |↑v| + ↑e -/ linarith [(abs_sub_abs_le_abs_sub _ _).trans q]

lemma root_near {c : ℕ → ℕ} {δ n Y p : ℕ} {y : ℝ} (hδ : 0 < δ) (hc : ∀ k < n, 4 * δ * c k ≤ c (k + 1))
    (y0 : 0 ≤ y) (y1 : y ≤ δ) (Y1 : Y ≤ δ * 2 ^ p) (root : horner c y (n + 1) = 0) :
    c n * |2 ^ p * y - Y| ≤ 4 * residual c Y p (n + 1) := by
  have P : (0 : ℝ) < 2 ^ p := by positivity
  have D : (0 : ℝ) < δ := by positivity
  obtain ⟨z, hz⟩ : ∃ z : ℝ, Y = 2 ^ p * z := ⟨Y / 2 ^ p, by field_simp⟩
  have z0 : 0 ≤ z := nonneg_of_mul_nonneg_right (hz ▸ Y.cast_nonneg) P
  have z1 : z ≤ δ := le_of_mul_le_mul_left (by rw [← hz, mul_comm]; exact_mod_cast Y1) P
  have C k (h : k < n) : (4 * δ * c k : ℝ) ≤ c (k + 1) := by exact_mod_cast hc k h
  have B {y : ℝ} (y0 : 0 ≤ y) (y1 : y ≤ δ) k (h : k ≤ n) : 3 / 4 * c k ≤ horner c y k ∧ horner c y k ≤ c k := by
    induction k with
    --> h : 0 ≤ n  ⊢ 3 / 4 * ↑(c 0) ≤ horner c y 0 ∧ horner c y 0 ≤ ↑(c 0)
    | zero => simp only [horner]; /-> ⊢ 3 / 4 * ↑(c 0) ≤ ↑(c 0) ∧ ↑(c 0) ≤ ↑(c 0) -/ constructor <;> linarith [(c 0).cast_nonneg (α := ℝ)]
    | succ k ih =>
      --> ih : k ≤ n → 3 / 4 * ↑(c k) ≤ horner c y k ∧ horner c y k ≤ ↑(c k);  h : k + 1 ≤ n
      --> ⊢ 3 / 4 * ↑(c (k + 1)) ≤ horner c y (k + 1) ∧ horner c y (k + 1) ≤ ↑(c (k + 1))
      have ⟨a, b⟩ := ih (by omega)
      --> a : 3 / 4 * ↑(c k) ≤ horner c y k;  b : horner c y k ≤ ↑(c k)
      have o : 0 ≤ horner c y k := le_trans (by positivity) a
      rw [horner]; /-> ⊢ 3 / 4 * ↑(c (k + 1)) ≤ ↑(c (k + 1)) - y * horner c y k ∧ ↑(c (k + 1)) - y * horner c y k ≤ ↑(c (k + 1)) -/ constructor <;> nlinarith [C k h, mul_le_mul y1 b o D.le, mul_nonneg y0 o]
  have Lip k (h : k ≤ n) : δ * |horner c y k - horner c z k| ≤ c k / 2 * |y - z| := by
    induction k with
    --> h : 0 ≤ n  ⊢ ↑δ * |horner c y 0 - horner c z 0| ≤ ↑(c 0) / 2 * |y - z|
    | zero => simp [horner]; /-> ⊢ 0 ≤ ↑(c 0) / 2 * |y - z| -/ positivity
    | succ k ih =>
      --> ih : k ≤ n → ↑δ * |horner c y k - horner c z k| ≤ ↑(c k) / 2 * |y - z|;  h : k + 1 ≤ n
      --> ⊢ ↑δ * |horner c y (k + 1) - horner c z (k + 1)| ≤ ↑(c (k + 1)) / 2 * |y - z|
      have ⟨a, b⟩ := B y0 y1 k (by omega)
      --> a : 3 / 4 * ↑(c k) ≤ horner c y k;  b : horner c y k ≤ ↑(c k)
      have : |horner c y (k + 1) - horner c z (k + 1)| ≤ |y - z| * c k + δ * |horner c y k - horner c z k| := by
        rw [show horner c y (k + 1) - horner c z (k + 1) =
          -((y - z) * horner c y k + z * (horner c y k - horner c z k)) by simp only [horner]; ring, abs_neg]
        --> ⊢ |(y - z) * horner c y k + z * (horner c y k - horner c z k)| ≤ …
        refine (abs_add_le _ _).trans ?_
        --> ⊢ |(y - z) * horner c y k| + |z * (horner c y k - horner c z k)| ≤ …
        rw [abs_mul, abs_mul, abs_of_nonneg z0, abs_of_nonneg (le_trans (by positivity) a)]; /-> ⊢ |y - z| * horner c y k + z * |horner c y k - horner c z k| ≤ … -/ gcongr
      linarith [mul_le_mul_of_nonneg_left this D.le, mul_le_mul_of_nonneg_left (ih (by omega)) D.le,
        mul_le_mul_of_nonneg_left (C k h) (abs_nonneg (y - z)), show 0 ≤ c (k + 1) * |y - z| by positivity]
  have a := (B y0 y1 n le_rfl).1
  --> a : 3 / 4 * ↑(c n) ≤ horner c y n
  have l := (mul_le_mul_of_nonneg_right z1 (abs_nonneg _)).trans (Lip n le_rfl)
  --> l : z * |horner c y n - horner c z n| ≤ ↑(c n) / 2 * |y - z|
  rw [horner] at root
  --> root : ↑(c (n + 1)) - y * horner c y n = 0
  have q := abs_sub (c (n + 1) - z * horner c z n) (z * (horner c y n - horner c z n))
  --> q : |↑(c (n + 1)) - z * horner c z n - z * (horner c y n - horner c z n)| ≤ |↑(c (n + 1)) - z * horner c z n| + |z * (horner c y n - horner c z n)|
  rw [show c (n + 1) - z * horner c z n - z * (horner c y n - horner c z n) = (y - z) * horner c y n by linarith,
    abs_mul, abs_mul, abs_of_nonneg z0] at q
  --> q : |y - z| * |horner c y n| ≤ |↑(c (n + 1)) - z * horner c z n| + z * |horner c y n - horner c z n|
  have m : c n * |y - z| ≤ 4 * |c (n + 1) - z * horner c z n| := by
    linarith [mul_le_mul_of_nonneg_left (a.trans (le_abs_self _)) (abs_nonneg (y - z))]
  have t := residual_spec c (n + 1) hz
  --> t : |2 ^ p * horner c z (n + 1)| ≤ ↑(residual c Y p (n + 1))
  rw [abs_mul, abs_of_pos P, horner] at t
  --> t : 2 ^ p * |↑(c (n + 1)) - z * horner c z n| ≤ ↑(residual c Y p (n + 1))
  rw [hz, ← mul_sub, abs_mul, abs_of_pos P]
  --> ⊢ ↑(c n) * (2 ^ p * |y - z|) ≤ 4 * ↑(residual c Y p (n + 1))
  linarith [mul_le_mul_of_nonneg_left m P.le]

/-- Makes the kernel evaluate `n` once, before it goes on. -/
def force (n : ℕ) (k : ℕ → Bool) : Bool := n.rec (k 0) fun m _ => k m.succ
lemma force_eq (n k) : force n k = k n := by cases n <;> rfl

/-- Newton's iteration for the square root of a number of `2 * p` bits. Its result is checked by squaring. -/
def newton (fuel : ℕ) : ℕ → ℕ → ℕ := fuel.rec (fun _ p => (127718760039511722 <<< p) >>> 56) fun _ f n p =>
  let h := p / 2 - 8
  let s := f (n >>> (2 * h)) (p - h)
  (s <<< h + (n >>> h) / s) >>> 1

/-- Checks `a / 10 ^ D ≤ √π * (x + y) / 2 ^ sc + u / v < b / 10 ^ D` for the root `y ∈ [0, δ]` of `horner c y (n + 1)`,
in fixed point with `p` bits. `g` holds 64 further bits of the middle term, and `c₁ e₁ c₂ e₂` size Machin's series. -/
def check (c : ℕ → ℕ) (n δ x sc u v p c₁ e₁ c₂ e₂ g a b D : ℕ) : Bool :=
  force (10 ^ D) fun T => force (atanFix 5 c₁ e₁ p) fun A => force (atanFix 239 c₂ e₂ p) fun B =>
  force (newton 30 ((16 * A - 4 * B) <<< p) p - 50) fun S =>
  force ((((a <<< 64 + g) * v - (u * T) <<< 64) <<< (p + sc - 64) / (v * T)) <<< p / S - x <<< p) fun Y =>
  force (4 * residual c Y p (n + 1) / c n + 1) fun r =>
  decide (0 < δ ∧ 0 < v ∧ 0 < c n) && (List.range n).all (fun k => Nat.ble (4 * δ * c k) (c (k + 1))) &&
  Nat.ble (1 <<< p) ((5 ^ 4) ^ (c₁ * 2 ^ e₁)) && Nat.ble (1 <<< p) ((239 ^ 4) ^ (c₂ * 2 ^ e₂)) &&
  Nat.ble (S * S + (4 * B + 8) <<< p) ((16 * A) <<< p) &&
  Nat.ble ((16 * A + 32) <<< p) ((S + 100) * (S + 100) + (4 * B) <<< p) &&
  Nat.ble Y (δ <<< p) && Nat.ble r (x <<< p + Y) &&
  Nat.ble ((a * v) <<< (2 * p + sc)) (S * (x <<< p + Y - r) * (v * T) + (u * T) <<< (2 * p + sc)) &&
  Nat.ble ((S + 100) * (x <<< p + Y + r) * (v * T) + (u * T) <<< (2 * p + sc) + 1) ((b * v) <<< (2 * p + sc))

lemma decimal_eq (a d : ℕ) : (OfScientific.ofScientific a true d : ℝ) = a / 10 ^ d := by
  rw [← Rat.cast_ofScientific, ← Rat.ofScientific_eq_ofScientific, Rat.ofScientific_true_def, Rat.mkRat_eq_div]
  simp; rfl

theorem check_spec {c : ℕ → ℕ} {n δ x sc u v p c₁ e₁ c₂ e₂ g a b D : ℕ} {y : ℝ}
    (h : check c n δ x sc u v p c₁ e₁ c₂ e₂ g a b D = true) (y0 : 0 ≤ y) (y1 : y ≤ δ) (root : horner c y (n + 1) = 0) :
    a / 10 ^ D ≤ √π / 2 ^ sc * (x + y) + u / v ∧ √π / 2 ^ sc * (x + y) + u / v < b / 10 ^ D := by
  rw [check, force_eq, force_eq, force_eq, force_eq] at h
  generalize newton _ _ _ - 50 = S at h
  --> S : ℕ
  rw [force_eq] at h
  generalize _ / S - x <<< p = Y at h
  --> Y : ℕ
  rw [force_eq] at h
  generalize hr : _ / c n + 1 = r at h
  --> r : ℕ;  hr : 4 * residual c Y p (n + 1) / c n + 1 = r
  simp only [Bool.and_eq_true, Nat.ble_eq, decide_eq_true_eq, List.all_eq_true, List.mem_range, Nat.shiftLeft_eq,
    one_mul, and_assoc] at h
  obtain ⟨hδ, hv, hn, hc, h1, h2, s1, s2, Y1, r1, lo, hi⟩ := h
  --> hδ : 0 < δ;  hv : 0 < v;  hn : 0 < c n;  hc : ∀ x < n, 4 * δ * c x ≤ c (x + 1)
  --> h1 : 2 ^ p ≤ (5 ^ 4) ^ (c₁ * 2 ^ e₁);  h2 : 2 ^ p ≤ (239 ^ 4) ^ (c₂ * 2 ^ e₂)
  --> s1 : S * S + (4 * atanFix 239 c₂ e₂ p + 8) * 2 ^ p ≤ 16 * atanFix 5 c₁ e₁ p * 2 ^ p
  --> s2 : (16 * atanFix 5 c₁ e₁ p + 32) * 2 ^ p ≤ (S + 100) * (S + 100) + 4 * atanFix 239 c₂ e₂ p * 2 ^ p
  --> Y1 : Y ≤ δ * 2 ^ p;  r1 : r ≤ x * 2 ^ p + Y
  --> lo : a * v * 2 ^ (2 * p + sc) ≤ S * (x * 2 ^ p + Y - r) * (v * 10 ^ D) + u * 10 ^ D * 2 ^ (2 * p + sc)
  --> hi : (S + 100) * (x * 2 ^ p + Y + r) * (v * 10 ^ D) + u * 10 ^ D * 2 ^ (2 * p + sc) + 1 ≤ b * v * 2 ^ (2 * p + sc)
  have P : (0 : ℝ) < 2 ^ p := by positivity
  have near : |2 ^ p * y - Y| ≤ r := by
    have := root_near hδ hc y0 y1 Y1 root
    --> this : ↑(c n) * |2 ^ p * y - ↑Y| ≤ 4 * ↑(residual c Y p (n + 1))
    rw [← hr, Nat.cast_succ]
    --> ⊢ |2 ^ p * y - ↑Y| ≤ ↑(4 * residual c Y p (n + 1) / c n) + 1
    refine le_trans ?_ (div_bounds _ _).2.le
    --> ⊢ |2 ^ p * y - ↑Y| ≤ ↑(4 * residual c Y p (n + 1)) / ↑(c n)
    rw [le_div_iff₀' (by positivity)]
    --> ⊢ ↑(c n) * |2 ^ p * y - ↑Y| ≤ ↑(4 * residual c Y p (n + 1))
    exact_mod_cast this
  have A := atanFix_spec (by norm_num) h1
  --> A : ↑(atanFix 5 c₁ e₁ p) ≤ 2 ^ p * arctan (↑5)⁻¹ ∧ 2 ^ p * arctan (↑5)⁻¹ ≤ ↑(atanFix 5 c₁ e₁ p) + 2
  have B := atanFix_spec (by norm_num) h2
  --> B : ↑(atanFix 239 c₂ e₂ p) ≤ 2 ^ p * arctan (↑239)⁻¹ ∧ 2 ^ p * arctan (↑239)⁻¹ ≤ ↑(atanFix 239 c₂ e₂ p) + 2
  have M : π = 16 * arctan 5⁻¹ - 4 * arctan 239⁻¹ := by linarith [four_mul_arctan_inv_5_sub_arctan_inv_239]
  have Q : (2 ^ p * √π) ^ 2 = 2 ^ p * (2 ^ p * π) := by rw [mul_pow, sq_sqrt pi_pos.le]; /-> ⊢ (2 ^ p) ^ 2 * π = 2 ^ p * (2 ^ p * π) -/ ring
  rify [r1] at s1 s2 lo hi; push_cast at A B
  --> A : ↑(atanFix 5 c₁ e₁ p) ≤ 2 ^ p * arctan 5⁻¹ ∧ 2 ^ p * arctan 5⁻¹ ≤ ↑(atanFix 5 c₁ e₁ p) + 2
  --> B : ↑(atanFix 239 c₂ e₂ p) ≤ 2 ^ p * arctan 239⁻¹ ∧ 2 ^ p * arctan 239⁻¹ ≤ ↑(atanFix 239 c₂ e₂ p) + 2
  --> s1 : ↑S * ↑S + (4 * ↑(atanFix 239 c₂ e₂ p) + 8) * 2 ^ p ≤ 16 * ↑(atanFix 5 c₁ e₁ p) * 2 ^ p
  --> s2 : (16 * ↑(atanFix 5 c₁ e₁ p) + 32) * 2 ^ p ≤ (↑S + 100) * (↑S + 100) + 4 * ↑(atanFix 239 c₂ e₂ p) * 2 ^ p
  --> lo : ↑a * ↑v * 2 ^ (2 * p + sc) ≤ ↑S * (↑x * 2 ^ p + ↑Y - ↑r) * (↑v * 10 ^ D) + ↑u * 10 ^ D * 2 ^ (2 * p + sc)
  --> hi : (↑S + 100) * (↑x * 2 ^ p + ↑Y + ↑r) * (↑v * 10 ^ D) + ↑u * 10 ^ D * 2 ^ (2 * p + sc) + 1 ≤ ↑b * ↑v * 2 ^ (2 * p + sc)
  have S1 : S ≤ 2 ^ p * √π := le_of_sq_le_sq (by
    --> ⊢ ↑S ^ 2 ≤ (2 ^ p * √π) ^ 2
    rw [Q, M]; linarith [mul_le_mul_of_nonneg_left A.1 P.le, mul_le_mul_of_nonneg_left B.2 P.le]) (by positivity)
  have S2 : 2 ^ p * √π ≤ S + 100 := le_of_sq_le_sq (by
    --> ⊢ (2 ^ p * √π) ^ 2 ≤ (↑S + 100) ^ 2
    rw [Q, M]; linarith [mul_le_mul_of_nonneg_left A.2 P.le, mul_le_mul_of_nonneg_left B.1 P.le]) (by positivity)
  rw [abs_le] at near; rify at r1
  --> near : -↑r ≤ 2 ^ p * y - ↑Y ∧ 2 ^ p * y - ↑Y ≤ ↑r;  r1 : ↑r ≤ ↑x * 2 ^ p + ↑Y
  have L := mul_le_mul S1 (show x * 2 ^ p + Y - r ≤ 2 ^ p * (x + y) by linarith) (by linarith) (by positivity)
  --> L : ↑S * (↑x * 2 ^ p + ↑Y - ↑r) ≤ 2 ^ p * √π * (2 ^ p * (↑x + y))
  have H := mul_le_mul S2 (show 2 ^ p * (x + y) ≤ x * 2 ^ p + Y + r by linarith) (by positivity) (by positivity)
  --> H : 2 ^ p * √π * (2 ^ p * (↑x + y)) ≤ (↑S + 100) * (↑x * 2 ^ p + ↑Y + ↑r)
  have V : (0 : ℝ) < v * 10 ^ D := by positivity
  have e : √π / 2 ^ sc * (x + y) + u / v = (2 ^ p * √π * (2 ^ p * (x + y)) * (v * 10 ^ D) +
      u * 10 ^ D * 2 ^ (2 * p + sc)) / (v * 2 ^ (2 * p + sc)) / 10 ^ D := by field_simp; /-> ⊢ (√π * (↑x + y) * ↑v + 2 ^ sc * ↑u) * 2 ^ (2 * p + sc) = 2 ^ sc * (√π * (↑x + y) * ↑v * (2 ^ p) ^ 2 + ↑u * 2 ^ (2 * p + sc)) -/ ring
  rw [e]; constructor
  --> ⊢ ↑a / 10 ^ D ≤ (2 ^ p * √π * (2 ^ p * (↑x + y)) * (↑v * 10 ^ D) + ↑u * 10 ^ D * 2 ^ (2 * p + sc)) / (↑v * 2 ^ (2 * p + sc)) / 10 ^ D
  · gcongr ?_ / _; rw [le_div_iff₀ (by positivity)]; /-> ⊢ ↑a * (↑v * 2 ^ (2 * p + sc)) ≤ … + ↑u * 10 ^ D * 2 ^ (2 * p + sc) -/ linarith [mul_le_mul_of_nonneg_right L V.le]
  --> ⊢ (2 ^ p * √π * (2 ^ p * (↑x + y)) * (↑v * 10 ^ D) + ↑u * 10 ^ D * 2 ^ (2 * p + sc)) / (↑v * 2 ^ (2 * p + sc)) / 10 ^ D < ↑b / 10 ^ D
  · gcongr ?_ / _; rw [div_lt_iff₀ (by positivity)]; /-> ⊢ … + ↑u * 10 ^ D * 2 ^ (2 * p + sc) < ↑b * (↑v * 2 ^ (2 * p + sc)) -/ linarith [mul_le_mul_of_nonneg_right H V.le]

end Dot
end

/-! ## That eigenvalue is `√π` times a root of an explicit integer polynomial -/
noncomputable section
namespace Dot
open Finset Numerics
attribute [local irreducible] Numerics.N limb limbs seed_limbs primes scale degree

/-- `x` is an integer, and `f r` is congruent to it modulo prime `r`. -/
def Res (x : ℝ) (f : ℕ → ℕ) : Prop := ∃ z : ℤ, x = z ∧ ∀ r, 1 ≤ prime r → (f r : ZMod (prime r)) = z

namespace Res
variable {x y : ℝ} {f g : ℕ → ℕ}
lemma nat (n : ℕ) : Res n fun _ => n := ⟨n, by simp⟩
lemma zero : Res 0 fun _ => 0 := ⟨0, by simp⟩
lemma add : Res x f → Res y g → Res (x + y) fun r => f r + g r
  | ⟨a, p, P⟩, ⟨b, q, Q⟩ => ⟨a + b, by simp +contextual [*]⟩
lemma mul : Res x f → Res y g → Res (x * y) fun r => f r * g r
  | ⟨a, p, P⟩, ⟨b, q, Q⟩ => ⟨a * b, by simp +contextual [*]⟩
lemma mod (h : Res x f) : Res x fun r => f r % prime r := by simpa [Res] using h
lemma cg (h : Res x f) (a : y = x) (b : ∀ r, g r = f r) : Res y g := by rwa [a, funext b]
lemma ite {c : Prop} [Decidable c] (h : Res x f) (k : Res y g) :
    Res (if c then x else y) fun r => if c then f r else g r := by split_ifs <;> assumption
lemma sum {n : ℕ} {x : ℕ → ℝ} {f : ℕ → ℕ → ℕ} (h : ∀ i < n, Res (x i) fun r => f r i) :
    Res (∑ i ∈ range n, x i) fun r => ∑ i ∈ range n, f r i := by
  induction n with
  --> h : ∀ i < 0, Res (x i) fun r => f r i  ⊢ Res (∑ i ∈ range 0, x i) fun r => ∑ i ∈ range 0, f r i
  | zero => exact zero
  --> ih : (∀ i < n, Res (x i) fun r => f r i) → Res (∑ i ∈ range n, x i) fun r => ∑ i ∈ range n, f r i
  --> h : ∀ i < n + 1, Res (x i) fun r => f r i
  --> ⊢ Res (∑ i ∈ range (n + 1), x i) fun r => ∑ i ∈ range (n + 1), f r i
  | succ n ih => simp only [sum_range_succ]; /-> ⊢ Res (∑ i ∈ range n, x i + x n) fun r => ∑ i ∈ range n, f r i + f r n -/ exact (ih fun i l => h i (by omega)).add (h n (by omega))
lemma sign (k : ℕ) : Res ((-1) ^ k) (sign_mod · k) := ⟨(-1) ^ k, by simp, fun r h => by
  --> ⊢ ↑((fun x => sign_mod x k) r) = ↑((-1) ^ k)
  simp only [sign_mod, neg_one_pow_eq_ite, Nat.even_iff]; /-> ⊢ ↑(if k % 2 = 0 then 1 else prime r - 1) = ↑(if k % 2 = 0 then 1 else -1) -/ split_ifs <;> simp [h]⟩
lemma pow (k : ℕ) : Res (2 ^ k) (power_mod · k) := by
  induction k with
  --> ⊢ Res (2 ^ 0) fun x => power_mod x 0
  | zero => exact (nat 1).cg (by simp) fun r => by rw [power_mod]; /-> r : ℕ  ⊢ (if 0 = 0 then 1 else power_mod r (0 - 1) * 2 % prime r) = 1 -/ rfl
  --> ih : Res (2 ^ k) fun x => power_mod x k  ⊢ Res (2 ^ (k + 1)) fun x => power_mod x (k + 1)
  | succ k ih => exact (ih.mul (nat 2)).mod.cg (by simp [pow_succ]) fun r => by rw [power_mod]; /-> r : ℕ  ⊢ (if k + 1 = 0 then 1 else power_mod r (k + 1 - 1) * 2 % prime r) = power_mod r k * 2 % prime r -/ rfl
lemma choose : ∀ n k : ℕ, Res (n.choose k) (choose_mod · n k)
  | n, 0 => (nat 1).cg (by simp) fun r => by rw [choose_mod]; /-> ⊢ (if 0 = 0 then 1 else if n = 0 then 0 else (choose_mod r (n - 1) (0 - 1) + choose_mod r (n - 1) 0) % prime r) = 1 -/ rfl
  | 0, k + 1 => zero.cg (by simp) fun r => by rw [choose_mod]; /-> ⊢ (if k + 1 = 0 then 1 else if 0 = 0 then 0 else (choose_mod r (0 - 1) (k + 1 - 1) + choose_mod r (0 - 1) (k + 1)) % prime r) = 0 -/ rfl
  | n + 1, k + 1 => ((choose n k).add (choose n (k + 1))).mod.cg (by simp [Nat.choose]) fun r => by rw [choose_mod]; /-> ⊢ (if k + 1 = 0 then 1 else if n + 1 = 0 then 0 else (choose_mod r (n + 1 - 1) (k + 1 - 1) + choose_mod r (n + 1 - 1) (k + 1)) % prime r) = (choose_mod r n k + choose_mod r n (k + 1)) % prime r -/ rfl
lemma kr (a b m : ℕ) : Res (kr a b m) (kraw_mod · a b m) :=
  (sum fun k _ => ((sign k).mul (choose b k)).mod.mul (choose a (m - k))).mod
end Res

/-- The Coulomb repulsion between monomials, scaled to be an integer. -/
def coulZ (K a c : ℕ) : ℝ :=
  ∑ m ∈ range (K + 1), kr (K - m) m (K - a) * kr c (K - c) m * ((2 * m).choose m * 2 ^ (scale - (K + 2 * m)))

lemma coul_eq {K a : ℕ} (c : ℕ) (ha : a ≤ K) (h : 3 * K ≤ scale) :
    coul K a c * (sf c * sf (K - c)) = 2 * unit * (sf a * sf (K - a)) * coulZ K a c := by
  rw [coul, coulZ, sum_mul, mul_sum]; refine sum_congr rfl fun m l => ?_
  --> m : ℕ;  l : m ∈ range (K + 1)
  --> ⊢ rot K a m * rot K c m * pseudo m * (sf c * sf (K - c)) = 2 * unit * (sf a * sf (K - a)) * (kr (K - m) m (K - a) * kr c (K - c) m * (↑((2 * m).choose m) * 2 ^ (scale - (K + 2 * m))))
  have l := mem_range_succ_iff.1 l
  --> l : m ≤ K
  have := sf_pos a; have := sf_pos (K - a); have := sf_pos c; have := sf_pos (K - c)
  --> this✝² : 0 < sf a;  this✝¹ : 0 < sf (K - a);  this✝ : 0 < sf c;  this : 0 < sf (K - c)
  rw [← (div_eq_iff (by positivity)).2 (kr_symm ha l), pow_sub₀ _ two_ne_zero (by omega), pow_add, pow_mul,
    show (2 : ℝ) ^ K = (√2 ^ K) ^ 2 by rw [pow_right_comm]; simp, show (2 : ℝ) ^ 2 = 4 by norm_num]
  --> ⊢ … = 2 * unit * (sf a * sf (K - a)) * (kr a (K - a) m * (sf m ^ 2 * sf (K - m) ^ 2) / (sf a ^ 2 * sf (K - a) ^ 2) * kr c (K - c) m * (↑((2 * m).choose m) * (2 ^ scale * ((√2 ^ K) ^ 2 * 4 ^ m)⁻¹)))
  unfold rot pseudo unit; rw [pow_add]; /-> ⊢ kr a (K - a) m * (sf m * sf (K - m)) / (sf a * sf (K - a) * √2 ^ K) * (kr c (K - c) m * (sf m * sf (K - m)) / (sf c * sf (K - c) * √2 ^ K)) * (√Real.pi / 2 * ↑((2 * m).choose m) / 4 ^ m) * (sf c * sf (K - c)) = 2 * (√Real.pi / (2 ^ scale * 2 ^ 2)) * (sf a * sf (K - a)) * … -/ field_simp

lemma whole_eq (F : Facts) {s t : ℕ} (a : s ∈ range (dim best)) (b : t ∈ range (dim best)) :
    block best s t * length t = unit * length s * ent coulZ (start best + s) (start best + t) := by
  have l : best < cut := F.2.1.2.1
  have B := basis F l
  --> B : Basis best (dim best) (fun s => det (start best + s)) tag
  have k := B.act coul (ψ := fun β => slater tag (det (start best + t)) β * ∏ k, sf (β k)) (fun α i j n => by
    --> α : Fin N → ℕ;  i j : Fin N;  n : i ≠ j
    --> ⊢ (fun β => slater tag (det (start best + t)) β * ∏ k, sf (β k)) (α ∘ ⇑(Equiv.swap i j)) = -(fun β => slater tag (det (start best + t)) β * ∏ k, sf (β k)) α
    simp [slater_anti _ α i j n, Equiv.prod_comp (Equiv.swap i j) fun k => sf (α k)]) a
  --> k : ops coul (fun β => slater tag (det (start best + t)) β * ∏ k, sf (β k)) (det (start best + s)) = ∑ t_1 ∈ range (dim best), ops coul (slater tag (det (start best + t_1))) (det (start best + s)) * (slater tag (det (start best + t)) (det (start best + t_1)) * ∏ k, sf (det (start best + t_1) k))
  rw [sum_eq_single_of_mem t b fun r c n => by rw [B.delta c b]; simp [n], B.delta b b, if_pos rfl, one_mul] at k
  --> k : … = ops coul (slater tag (det (start best + t))) (det (start best + s)) * ∏ k, sf (det (start best + t) k)
  have L (s : ℕ) : length s = ∏ k, sf (det (start best + s) k) := prod_range _
  rw [block, entry_eq, ent_eq F _ l a b, ent_eq F _ l a b, L, L, div_mul_eq_mul_div, ← k]
  --> ⊢ ops coul (fun β => slater tag (det (start best + t)) β * ∏ k, sf (β k)) (det (start best + s)) / 2 = (unit * ∏ k, sf (det (start best + s) k)) * ops coulZ (slater tag (det (start best + t))) (det (start best + s))
  have sc (i j : Fin N) (n : i ≠ j) : 3 * (det (start best + s) i + det (start best + s) j) ≤ scale :=
    (F.2.2.2.1.2.2.2.1 s (mem_range.1 a) i i.2 j j.2).resolve_left (Fin.val_ne_of_ne n)
  generalize det (start best + s) = α at sc
  --> α : Idx N;  sc : ∀ (i j : Fin N), i ≠ j → 3 * (α i + α j) ≤ scale
  --> ⊢ ops coul … α / 2 = (unit * ∏ k, sf (α k)) * ops coulZ (slater tag (det (start best + t))) α
  simp only [ops, sum_div, mul_sum]; refine sum_congr rfl fun i _ => sum_congr rfl fun j _ => ?_
  --> i : Fin N;  x✝¹ : i ∈ univ;  j : Fin N;  x✝ : j ∈ univ
  --> ⊢ (if i = j then 0 else op coul i j … α) / 2 = (unit * ∏ k, sf (α k)) * if i = j then 0 else op coulZ i j (slater tag (det (start best + t))) α
  split_ifs with n; /-> n : i = j  ⊢ 0 / 2 = (unit * ∏ k, sf (α k)) * 0 -/ · simp
  --> n : ¬i = j  ⊢ … / 2 = (unit * ∏ k, sf (α k)) * …
  simp only [op, sum_div, mul_sum]; refine sum_congr rfl fun c _ => ?_
  --> c : ℕ;  x✝ : c ∈ range (α i + α j + 1)
  --> ⊢ coul (α i + α j) (α i) c * (slater tag (det (start best + t)) (mv α i j c) * ∏ k, sf (mv α i j c k)) / 2 = (unit * ∏ k, sf (α k)) * (coulZ (α i + α j) (α i) c * slater tag (det (start best + t)) (mv α i j c))
  rw [prod_two n, prod_two n fun k => sf (α k), mv_i, mv_j n]
  --> ⊢ coul (α i + α j) (α i) c * (… * (sf c * sf (α i + α j - c) * ∏ k, if k = i then 1 else if k = j then 1 else sf (mv α i j c k))) / 2 = unit * (sf (α i) * sf (α j) * ∏ k, if k = i then 1 else if k = j then 1 else sf (α k)) * …
  generalize slater _ _ _ = z
  --> z : ℝ  ⊢ coul (α i + α j) (α i) c * (z * …) / 2 = … * (coulZ (α i + α j) (α i) c * z)
  simp +contextual only [mv, put, if_false]
  --> ⊢ coul (α i + α j) (α i) c * (z * (sf c * sf (α i + α j - c) * ∏ x, if x = i then 1 else if x = j then 1 else sf (α x))) / 2 = unit * (sf (α i) * sf (α j) * ∏ x, if x = i then 1 else if x = j then 1 else sf (α x)) * (coulZ (α i + α j) (α i) c * z)
  have e := coul_eq c (Nat.le_add_right (α i) (α j)) (sc i j n)
  --> e : coul (α i + α j) (α i) c * (sf c * sf (α i + α j - c)) = 2 * unit * (sf (α i) * sf (α i + α j - α i)) * coulZ (α i + α j) (α i) c
  rw [Nat.add_sub_cancel_left] at e
  --> e : … = 2 * unit * (sf (α i) * sf (α j)) * coulZ (α i + α j) (α i) c
  linear_combination z / 2 * (∏ k, if k = i then 1 else if k = j then 1 else sf (α k)) * e

lemma sevens {M : Type} [AddCommMonoid M] (n : ℕ) (f : ℕ → M) :
    ∑ e ∈ range n, f e = ∑ a ∈ range ((n + 6) / 7), ∑ b ∈ range (min 7 (n - 7 * a)), f (7 * a + b) := by
  have k (m : ℕ) : ∑ e ∈ range (min n (7 * m)), f e = ∑ a ∈ range m, ∑ b ∈ range (min 7 (n - 7 * a)), f (7 * a + b) := by
    induction m with
    --> ⊢ ∑ e ∈ range (min n (7 * 0)), f e = ∑ a ∈ range 0, ∑ b ∈ range (min 7 (n - 7 * a)), f (7 * a + b)
    | zero => simp
    | succ m ih =>
      --> ih : ∑ e ∈ range (min n (7 * m)), f e = ∑ a ∈ range m, ∑ b ∈ range (min 7 (n - 7 * a)), f (7 * a + b)
      --> ⊢ ∑ e ∈ range (min n (7 * (m + 1))), f e = ∑ a ∈ range (m + 1), ∑ b ∈ range (min 7 (n - 7 * a)), f (7 * a + b)
      rw [sum_range_succ, ← ih, show min n (7 * (m + 1)) = min n (7 * m) + min 7 (n - 7 * m) by omega, sum_range_add]
      --> ⊢ ∑ x ∈ range (min n (7 * m)), f x + ∑ x ∈ range (min 7 (n - 7 * m)), f (min n (7 * m) + x) = ∑ e ∈ range (min n (7 * m)), f e + ∑ b ∈ range (min 7 (n - 7 * m)), f (7 * m + b)
      exact congrArg _ (sum_congr rfl fun b h => congrArg f (by rw [mem_range] at h; /-> b : ℕ;  h : b < min 7 (n - 7 * m)  ⊢ min n (7 * m) + b = 7 * m + b -/ omega))
  rw [← k, min_eq_left (by omega)]

lemma remainder_zero (F : Facts) {s : ℕ} (a : s < dim best) : remainder degree s = 0 := by
  obtain ⟨-, -, P, -, Lk, -, Z, -⟩ := F.2.2.2.1
  --> P : ∀ r < primes, 2 ≤ prime r ∧ prime r < 32768 * 32768 ∧ (∀ d < 32768, d < 2 ∨ prime r % d ≠ 0) ∧ ∀ p < r, prime r < prime p
  --> Lk : ∀ s < dim best, ∀ e < links s, link s e < dim best
  --> Z : ∀ s < dim best, |remainder degree s| < modulus ∧ ∀ r < primes, remainder_mod r degree s = 0
  have b (k : ℕ) : Res (big k) (big_mod · k) := (Res.sum fun l _ => ((Res.nat _).mod.mul (.pow (64 * l))).mod).mod
  have v (s : ℕ) : Res (seed s) (seed_mod · s) :=
    ((Res.sign _).mul (Res.sum fun l _ => ((Res.nat _).mod.mul (.pow (64 * l))).mod).mod).mod
  have c (K a c : ℕ) : Res (coulZ K a c) (coulomb_mod · K a c) :=
    (Res.sum fun m _ => ((Res.kr _ _ _).mul (.kr _ _ _)).mod.mul ((Res.choose _ _).mul (.pow _)).mod).mod
  have e (s t : ℕ) : Res (ent coulZ s t) (entry_mod · s t) :=
    .ite .zero (.sum fun i _ => .sum fun j _ => .ite .zero (.sum fun _ _ =>
      .ite ((c _ _ _).mul ((Res.nat _).mul (.sign _))).mod .zero))
  have R (k : ℕ) : ∀ s < dim best, Res (remainder k s) (remainder_mod · k s) := by
    induction k with
    --> ⊢ ∀ s < dim best, Res (remainder 0 s) fun x => remainder_mod x 0 s
    | zero => exact fun s _ => (((b 0).mul (v s)).add .zero).mod.cg (by rw [remainder]; rfl) fun r => by rw [remainder_mod]; /-> a : s✝ < dim best;  r : ℕ  ⊢ (long) -/ rfl
    | succ k ih =>
      --> ih : ∀ s < dim best, Res (remainder k s) fun x => remainder_mod x k s
      --> ⊢ ∀ s < dim best, Res (remainder (k + 1) s) fun x => remainder_mod x (k + 1) s
      intro s a
      --> a✝ : s✝ < dim best
      have w (i : ℕ) (h : i < links s) : Res (whole s i) (whole_mod · s i) := (e _ _).mod.cg (by
        --> i : ℕ;  h : i < links s  ⊢ whole s i = ent coulZ (start best + s) (start best + link s i)
        have : 0 < length s := prod_pos fun _ _ => sf_pos _
        rw [whole, whole_eq F (mem_range.2 a) (mem_range.2 (Lk s a i h)), mul_div_cancel_left₀]
        --> ⊢ unit * length s ≠ 0
        unfold unit; positivity) fun r => if_pos h
      exact (((b (k + 1)).mul (v s)).add (((b (degree + 1)).mul (ih s a)).add ((Res.sign 1).mul
        (Res.sum fun i h => (w i h).mul (ih _ (Lk s a i h))).mod))).mod.cg
        (by rw [sevens, sevens, sevens, remainder]; rfl) fun r => by rw [sevens, sevens, sevens, remainder_mod]; /-> r : ℕ  ⊢ (long) -/ rfl
  obtain ⟨z, hz, m⟩ := R degree s a
  --> z : ℤ;  hz : remainder degree s = ↑z
  --> m : ∀ (r : ℕ), 1 ≤ prime r → ↑((fun x => remainder_mod x degree s) r) = ↑z
  have p r (h : r < primes) : (prime r).Prime := Nat.prime_def_le_sqrt.2 ⟨(P r h).1, fun d two l k =>
    ((P r h).2.2.1 d (l.trans_lt (Nat.sqrt_lt.2 (P r h).2.1))).resolve_left (by omega) (Nat.mod_eq_zero_of_dvd k)⟩
  have d : ∏ r ∈ range primes, (prime r : ℤ) ∣ z := by
    refine prod_dvd_of_coprime (fun r h q k n => ?_) fun r h => ?_
    --> r : ℕ;  h : r ∈ ↑(range primes);  q : ℕ;  k : q ∈ ↑(range primes);  n : r ≠ q
    --> ⊢ Function.onFun IsCoprime (fun r => ↑(prime r)) r q
    · simp at h k
      --> h : r < primes;  k : q < primes
      have := (P r h).2.2.2 q; have := (P q k).2.2.2 r
      --> this✝ : q < r → prime r < prime q;  this : r < q → prime q < prime r
      exact ((Nat.coprime_primes (p r h) (p q k)).2 (by omega)).isCoprime
    --> r : ℕ;  h : r ∈ range primes
    · rw [mem_range] at h
      --> h : r < primes
      rw [← ZMod.intCast_zmod_eq_zero_iff_dvd, ← m r (p r h).pos]; /-> ⊢ ↑((fun x => remainder_mod x degree s) r) = 0 -/ simp [(Z s a).2 r h]
  have := (Z s a).1
  --> this : |remainder degree s| < modulus
  rw [hz, modulus] at this
  --> this : |↑z| < ∏ r ∈ range primes, ↑(prime r)
  rw [hz, Int.eq_zero_of_abs_lt_dvd d (by exact_mod_cast this), Int.cast_zero]

theorem algebraic (F : Facts) : ∃ y : ℝ, 0 ≤ y ∧ y ≤ 2 ^ width ∧
    (∀ c : ℕ → ℕ, (∀ k, c k = big k) → horner c y degree = 0) ∧
    ∀ b, Claim b ↔ b ≤ unit * (big (degree + 1) + y) + spring * (best + N) := by
  obtain ⟨E, lo, hi, C, x, p, X⟩ := ground F
  --> E : ℝ;  lo : lower ≤ E;  hi : E < upper;  C : ∀ (b : ℝ), Claim b ↔ b ≤ E;  x : ℕ → ℝ
  --> p : 0 < ∑ s ∈ range (dim best), x s * x s
  --> X : ∀ s ∈ range (dim best), ∑ t ∈ range (dim best), block best t s * x t = (E - spring * (↑best + ↑N)) * x s
  obtain ⟨l, h, -, -, Lk, One, -, P⟩ := F.2.2.2.1
  --> l : unit * big (degree + 1) ≤ lower - spring * (↑best + ↑N)
  --> h : ceiling ≤ unit * (big (degree + 1) + 2 ^ width)
  --> Lk : ∀ s < dim best, ∀ e < links s, link s e < dim best
  --> One : ∀ s < dim best, ∀ t < dim best, 2 < apart (start best + s) (start best + t) ∨ (∑ e ∈ range (links s), if link s e = t then 1 else 0) = 1
  --> P : psd (dim best) fun s t => entry (start best + s) (start best + t) + weight * (length s * seed s) * (length t * seed t) - if s = t then ceiling else 0
  have U : 0 < unit := by unfold unit; /-> ⊢ 0 < √Real.pi / 2 ^ (scale + 2) -/ positivity
  obtain ⟨y, rfl⟩ : ∃ y, E = unit * (big (degree + 1) + y) + spring * (best + N) :=
    ⟨(E - spring * (best + N)) / unit - big (degree + 1), by field_simp; /-> ⊢ E = unit * big (degree + 1) + (E - spring * (↑best + ↑N) - unit * big (degree + 1)) + spring * (↑best + ↑N) -/ ring⟩
  rw [add_sub_cancel_right] at X
  --> X : ∀ s ∈ range (dim best), ∑ t ∈ range (dim best), block best t s * x t = unit * (big (degree + 1) + y) * x s
  have P := of_psd P x
  --> P : ceiling * ∑ s ∈ range (dim best), x s * x s ≤ quad (dim best) (fun s t => …) x
  rw [ceiling] at h P
  --> h : upper - spring * (↑best + ↑N) ≤ unit * (big (degree + 1) + 2 ^ width)
  --> P : (upper - spring * (↑best + ↑N)) * ∑ s ∈ range (dim best), x s * x s ≤ …
  refine ⟨y, le_of_mul_le_mul_left (by linarith) U, le_of_mul_le_mul_left (by linarith) U, fun c hc => ?_, C⟩
  --> c : ℕ → ℕ;  hc : ∀ (k : ℕ), ↑(c k) = big k  ⊢ horner c y degree = 0
  have eig (w : ℕ → ℝ) : ∑ s ∈ range (dim best), x s * ∑ t ∈ range (dim best), block best s t * w t =
      unit * (big (degree + 1) + y) * ∑ t ∈ range (dim best), x t * w t := by
    simp only [mul_sum]; rw [sum_comm]; refine sum_congr rfl fun t b => ?_
    --> t : ℕ;  b : t ∈ range (dim best)
    --> ⊢ ∑ x_1 ∈ range (dim best), x x_1 * (block best x_1 t * w t) = unit * (big (degree + 1) + y) * (x t * w t)
    rw [← mul_assoc, ← X t b, sum_mul]; /-> ⊢ … = ∑ i ∈ range (dim best), block best i t * x i * w t -/ exact sum_congr rfl fun s _ => by ring
  let pair (w : ℕ → ℝ) := ∑ s ∈ range (dim best), x s * (length s * w s)
  have overlap : pair seed ≠ 0 := fun z => by
    --> z : pair seed = 0  ⊢ False
    have k (s : ℕ) : ∑ t ∈ range (dim best), weight * (length s * seed s) * (length t * seed t) * x t = 0 := by
      rw [← mul_zero (weight * (length s * seed s)), ← z, mul_sum]; /-> ⊢ … = ∑ i ∈ range (dim best), weight * (length s * seed s) * (x i * (length i * seed i)) -/ exact sum_congr rfl fun t _ => by ring
    simp only [quad, add_mul, sum_add_distrib, k, add_zero] at P
    --> P : … ≤ ∑ x_1 ∈ range (dim best), x x_1 * ∑ x_2 ∈ range (dim best), entry (start best + x_1) (start best + x_2) * x x_2
    linarith [le_of_mul_le_mul_right (P.trans_eq (eig x)) p]
  have sparse (w : ℕ → ℝ) s (a : s < dim best) : unit * length s * ∑ e ∈ range (links s), whole s e * w (link s e) =
      ∑ t ∈ range (dim best), block best s t * (length t * w t) := by
    have : 0 < length s := prod_pos fun _ _ => sf_pos _
    trans ∑ e ∈ range (links s), (fun t => block best s t * (length t * w t)) (link s e)
    --> ⊢ … = ∑ e ∈ range (links s), (fun t => block best s t * (length t * w t)) (link s e)
    · rw [mul_sum]; /-> ⊢ ∑ i ∈ range (links s), unit * length s * (whole s i * w (link s i)) = … -/ exact sum_congr rfl fun e _ => by simp only [whole, block]; /-> e : ℕ;  x✝ : e ∈ range (links s)  ⊢ unit * length s * (entry (start best + s) (start best + link s e) * length (link s e) / (unit * length s) * w (link s e)) = entry (start best + s) (start best + link s e) * (length (link s e) * w (link s e)) -/ field_simp
    --> ⊢ ∑ e ∈ range (links s), (fun t => block best s t * (length t * w t)) (link s e) = …
    rw [← sum_fiberwise_of_maps_to' (fun e m => mem_range.2 (Lk s a e (mem_range.1 m))) fun t => block best s t * (length t * w t)]
    --> ⊢ ∑ j ∈ range (dim best), ∑ i ∈ range (links s) with link s i = j, block best s j * (length j * w j) = …
    refine sum_congr rfl fun t b => ?_
    --> t : ℕ;  b : t ∈ range (dim best)
    --> ⊢ ∑ i ∈ range (links s) with link s i = t, block best s t * (length t * w t) = block best s t * (length t * w t)
    rw [sum_const, card_filter]
    --> ⊢ (∑ i ∈ range (links s), if link s i = t then 1 else 0) • (block best s t * (length t * w t)) = block best s t * (length t * w t)
    obtain k | k := One s a t (mem_range.1 b)
    --> k : 2 < apart (start best + s) (start best + t)
    · simp [block, entry_eq, ent, k]
    --> k : (∑ e ∈ range (links s), if link s e = t then 1 else 0) = 1
    · rw [k, one_smul]
  have H (k : ℕ) : pair (remainder k) = horner c y k * pair seed := by
    induction k with
    --> ⊢ pair (remainder 0) = horner c y 0 * pair seed
    | zero => rw [horner, hc, mul_sum]; /-> ⊢ pair (remainder 0) = ∑ i ∈ range (dim best), big 0 * (x i * (length i * seed i)) -/ exact sum_congr rfl fun s _ => by rw [remainder]; simp; /-> s : ℕ;  x✝ : s ∈ range (dim best)  ⊢ x s * (length s * (big 0 * seed s)) = big 0 * (x s * (length s * seed s)) -/ ring
    | succ k ih =>
      --> ih : pair (remainder k) = horner c y k * pair seed
      --> ⊢ pair (remainder (k + 1)) = horner c y (k + 1) * pair seed
      have : unit * pair (remainder (k + 1)) = unit * big (k + 1) * pair seed + unit * big (degree + 1) * pair (remainder k) -
          unit * (big (degree + 1) + y) * pair (remainder k) := by
        simp only [pair]; rw [← eig, mul_sum, mul_sum, mul_sum, ← sum_add_distrib, ← sum_sub_distrib]
        --> ⊢ ∑ i ∈ range (dim best), unit * (x i * (length i * remainder (k + 1) i)) = ∑ x_1 ∈ range (dim best), (unit * big (k + 1) * (x x_1 * (length x_1 * seed x_1)) + unit * big (degree + 1) * (x x_1 * (length x_1 * remainder k x_1)) - x x_1 * ∑ t ∈ range (dim best), block best x_1 t * (length t * remainder k t))
        refine sum_congr rfl fun s a => ?_
        --> s : ℕ;  a : s ∈ range (dim best)
        --> ⊢ unit * (x s * (length s * remainder (k + 1) s)) = unit * big (k + 1) * (x s * (length s * seed s)) + unit * big (degree + 1) * (x s * (length s * remainder k s)) - x s * ∑ t ∈ range (dim best), block best s t * (length t * remainder k t)
        rw [← sparse _ s (mem_range.1 a), sevens (links s), sevens ((links s + 6) / 7),
          sevens (((links s + 6) / 7 + 6) / 7), remainder, if_neg k.succ_ne_zero, Nat.add_sub_cancel]; ring
      rw [horner, hc]; refine mul_left_cancel₀ U.ne' ?_; rw [this, ih]; /-> ⊢ unit * big (k + 1) * pair seed + unit * big (degree + 1) * (horner c y k * pair seed) - unit * (big (degree + 1) + y) * (horner c y k * pair seed) = unit * ((big (k + 1) - y * horner c y k) * pair seed) -/ ring
  exact (mul_eq_zero.1 ((H degree).symm.trans
    (sum_eq_zero fun s a => by simp [remainder_zero F (mem_range.1 a)]))).resolve_right overlap

def assemble (f : ℕ → ℕ) (n : ℕ) : ℕ := n.rec 0 fun l r => Nat.add r (Nat.shiftLeft (f l) (Nat.mul 64 l))
/-- This turns `k` into a numeral first, so that the kernel remembers the result. -/
def coefficient (f : ℕ → ℕ → ℕ) (n k : ℕ) : ℕ := (Nat.add k 1).rec 0 fun m _ => Nat.add (assemble (f m) n) 0

lemma coefficient_eq (f : ℕ → ℕ → ℕ) (n k : ℕ) : (coefficient f n k : ℝ) = ∑ l ∈ range n, (f k l : ℝ) * 2 ^ (64 * l) := by
  rw [show coefficient f n k = assemble (f k) n from rfl]
  --> ⊢ ↑(assemble (f k) n) = ∑ l ∈ range n, ↑(f k l) * 2 ^ (64 * l)
  induction n with
  --> ⊢ ↑(assemble (f k) 0) = ∑ l ∈ range 0, ↑(f k l) * 2 ^ (64 * l)
  | zero => exact Nat.cast_zero
  | succ n ih =>
    --> ih : ↑(assemble (f k) n) = ∑ l ∈ range n, ↑(f k l) * 2 ^ (64 * l)
    --> ⊢ ↑(assemble (f k) (n + 1)) = ∑ l ∈ range (n + 1), ↑(f k l) * 2 ^ (64 * l)
    rw [sum_range_succ, ← ih, show assemble (f k) (n + 1) = assemble (f k) n + f k n <<< (64 * n) from rfl,
      Nat.shiftLeft_eq]; push_cast; /-> ⊢ ↑(assemble (f k) n) + ↑(f k n) * 2 ^ (64 * n) = ↑(assemble (f k) n) + ↑(f k n) * 2 ^ (64 * n) -/ rfl

theorem from_exact (F : Facts) (u v p c₁ e₁ c₂ e₂ g : ℕ) {a b D : ℕ} (s : spring * (best + N) = u / v)
    (h : check (coefficient limb limbs) (degree - 1) (2 ^ width) (coefficient limb limbs (degree + 1)) (scale + 2)
      u v p c₁ e₁ c₂ e₂ g a b D = true) :
    Claim (OfScientific.ofScientific a true D) ∧ ¬Claim (OfScientific.ofScientific b true D) := by
  obtain ⟨y, y0, y1, R, C⟩ := algebraic F
  --> y : ℝ;  y0 : 0 ≤ y;  y1 : y ≤ 2 ^ width
  --> R : ∀ (c : ℕ → ℕ), (∀ (k : ℕ), ↑(c k) = big k) → horner c y degree = 0
  --> C : ∀ (b : ℝ), Claim b ↔ b ≤ unit * (big (degree + 1) + y) + spring * (↑best + ↑N)
  have c (k : ℕ) : coefficient limb limbs k = big k := by rw [coefficient_eq, big]
  rw [C, C, not_le, decimal_eq, decimal_eq, s, ← c, unit]
  --> ⊢ ↑a / 10 ^ D ≤ √Real.pi / 2 ^ (scale + 2) * (↑(coefficient limb limbs (degree + 1)) + y) + ↑u / ↑v ∧ √Real.pi / 2 ^ (scale + 2) * (↑(coefficient limb limbs (degree + 1)) + y) + ↑u / ↑v < ↑b / 10 ^ D
  refine check_spec h y0 (by rwa [Nat.cast_pow, Nat.cast_ofNat]) ?_
  --> ⊢ horner (coefficient limb limbs) y (degree - 1 + 1) = 0
  rw [Nat.sub_add_cancel (show 1 ≤ degree by decide +kernel), R _ c]

end Dot
end

theorem main : Facts → Claim (4.390151277127955077496380…(999900 characters)) ∧ ¬Claim (4.390151277127955077496380…(999900 characters)) :=
  fun F => Dot.from_exact F 153 100 3321852 22 14 26 12 3534029300492330335
    (by norm_num [Numerics.spring, Numerics.best, Numerics.N]) (by decide +kernel)
```
